# Energy of H₅⁴⁺ in a planar arrangement: bounds proved in Lean

## Problem

I want rigorous lower and upper bounds on the ground-state energy of H₅⁴⁺ in a planar arrangement, in hartree. It has one electron. The Hamiltonian is the nonrelativistic Coulomb one, with fixed point nuclei, and the energy includes their repulsion. The Lean file below gives their positions in bohr.

## Result

The exact value is between 1.378956995747724807172112 and 1.378956995747724807196324. The bounds differ by 1.8e-20 of the upper one.

## The claim in Lean 4

```lean
import Mathlib

open MeasureTheory

abbrev Space := EuclideanSpace ℝ (Fin 3)

/-- `N` quantum particles: their masses, their potential energy, and a condition on their wave function. -/
structure Particles (N : ℕ) where
  mass : Fin N → ℝ
  potential : (Fin N → Space) → ℝ
  Allowed : ((Fin N → Space) → ℝ) → Prop

def Particles.IsState {N : ℕ} (S : Particles N) (ψ : (Fin N → Space) → ℝ) : Prop :=
  ContDiff ℝ (⊤ : ℕ∞) ψ ∧ HasCompactSupport ψ ∧ S.Allowed ψ ∧ ∫ x, ψ x ^ 2 = 1

noncomputable def kinetic {N : ℕ} (mass : Fin N → ℝ) (ψ : (Fin N → Space) → ℝ)
    (x : Fin N → Space) : ℝ :=
  ∑ i, ∑ k, fderiv ℝ ψ x (Pi.single i (EuclideanSpace.single k 1)) ^ 2 / (2 * mass i)

noncomputable def Particles.energy {N : ℕ} (S : Particles N) (ψ : (Fin N → Space) → ℝ) : ℝ :=
  ∫ x, (kinetic S.mass ψ x + S.potential x * ψ x ^ 2)

noncomputable def Particles.groundEnergy {N : ℕ} (S : Particles N) : ℝ :=
  sInf (S.energy '' {ψ | S.IsState ψ})

/-- The Pauli principle for electrons, of which the first `up` have spin up and the rest spin down. -/
def Pauli {N : ℕ} (up : ℕ) (ψ : (Fin N → Space) → ℝ) : Prop :=
  ∀ i j : Fin N, i ≠ j → (i.val < up ↔ j.val < up) → ∀ x, ψ (x ∘ Equiv.swap i j) = -ψ x

/-- The Coulomb energy of electrons at `x`, among nuclei given as (charge, position). -/
noncomputable def coulomb {N : ℕ} (nuclei : List (ℝ × Space)) (x : Fin N → Space) : ℝ :=
  ∑ i, ((∑ j ∈ Finset.Iio i, 1 / ‖x i - x j‖) - (nuclei.map fun n => n.1 / ‖x i - n.2‖).sum)

/-- The Coulomb repulsion of the nuclei, with each pair counted once. -/
noncomputable def nuclearRepulsion : List (ℝ × Space) → ℝ
  | [] => 0
  | n :: rest => (rest.map fun m => n.1 * m.1 / ‖n.2 - m.2‖).sum + nuclearRepulsion rest

/-- `N` electrons, `up` of them with spin up, among fixed nuclei. -/
noncomputable def molecule (N up : ℕ) (nuclei : List (ℝ × Space)) : Particles N where
  mass _ := 1
  potential x := coulomb nuclei x + nuclearRepulsion nuclei
  Allowed := Pauli up

/-- The same particles, with a further condition on their wave function. -/
def Particles.restrict {N : ℕ} (S : Particles N) (P : ((Fin N → Space) → ℝ) → Prop) : Particles N :=
  { S with Allowed := fun ψ => S.Allowed ψ ∧ P ψ }

/-- The same particles, with `V` added to their potential energy. -/
def Particles.perturb {N : ℕ} (S : Particles N) (V : (Fin N → Space) → ℝ) : Particles N :=
  { S with potential := fun x => S.potential x + V x }

/-- The energy levels, by the min-max principle. They are counted from 0, with multiplicity. -/
noncomputable def Particles.level {N : ℕ} (S : Particles N) (k : ℕ) : ℝ :=
  sInf {E | ∃ ψ : Fin (k + 1) → (Fin N → Space) → ℝ, ∀ c : Fin (k + 1) → ℝ, ∑ a, c a ^ 2 = 1 →
    S.IsState (∑ a, c a • ψ a) ∧ S.energy (∑ a, c a • ψ a) ≤ E}

noncomputable def mean {N : ℕ} (f ψ : (Fin N → Space) → ℝ) : ℝ :=
  ∫ x, f x * ψ x ^ 2

/-- The value of `A` in the ground state, or its least value if there are several: the lower limit of
`A ψ` as the energy of `ψ` tends to the lowest. -/
noncomputable def Particles.groundValue {N : ℕ} (S : Particles N) (A : ((Fin N → Space) → ℝ) → ℝ) : ℝ :=
  sSup {a | ∃ ε > 0, ∀ ψ, S.IsState ψ → S.energy ψ ≤ S.groundEnergy + ε → a ≤ A ψ}

noncomputable def nuclei : List (ℝ × Space) :=
  [(1, !₂[-1.626, 1.301, 0]), (1, !₂[-0.079, 0.182, 0]), (1, !₂[1.411, 1.968, 0]),
   (1, !₂[-0.813, -1.652, 0]), (1, !₂[1.107, -1.799, 0])]

noncomputable def quantity : ℝ :=
  (molecule 1 1 nuclei).groundEnergy

def Claim (bound : ℝ) : Prop :=
  bound ≤ quantity
```

## Numerical facts

These assertions were checked in ball arithmetic. The proof assumes them, as the proposition `Facts` about exact real numbers, with their definitions in the namespace `Numerics`. A body of `...` stands for an array in the certificate.

```python
# Left out here: 65 repetitive lines, which define qm_gauss_derivative, qm_gauss_coefficient, qm_boys_down, qm_hermite_coulomb, qm_expansion, qm_product, qm_overlap, qm_slopes, qm_triple, XX.

@table(50,50)
def qq(t: Nat, i: Nat) -> Real:
    return (1 if t==0 else 0) if i==0 else 0 if t==0 else qq(t-1,i-1)+real(t-1)*qq(t-2,i-1)
@table(50,50)
def ch(t: Nat, i: Nat) -> Real:
    return choose(t,i)
def QQ(d: Real, h: Real, t: Nat, i: Nat) -> Real:
    return 0 if t<i or 2*i<t else qq(t,i)*d**(2*i-t)*h**(t-i)
def NN(u: Real, h: Real, m: Nat) -> Real:
    return sum(QQ(u,h,m,i) for i in range(m+1))
def UU(u: Real, d: Real, h: Real, m: Nat, i: Nat) -> Real:
    return sum(ch(m,t)*(QQ(d,-h,t,i)*NN(u,h,m-t)) for t in range(m+1))

def nb() -> Nat: ...
def ce(i: Nat) -> Nat: ...
def dg(i: Nat) -> Nat: ...
def al(i: Nat) -> Real: ...
def raw(c: Nat, b: Nat) -> Real: ...
def ofs(b: Nat) -> Nat: ...
def en(i: Nat) -> Real: ...
EE = en(0)+en(1)
def cf0(c: Nat, b: Nat, i: Nat, j: Nat) -> Real:
    return raw(c,ofs(b)+i*dg(b)+j)
def sz(c: Nat, b: Nat) -> Nat:
    return dg(b) if c<7 else dg(b)+2
def dlt(i: Nat, j: Nat, m: Nat, n: Nat) -> Real:
    return 1 if m==i and n==j else 0
def cf7(b: Nat, m: Nat, n: Nat) -> Real:
    return sum(cf0(5,b,i,j)*((al(b)*(2*real(i)+2*real(j)+3)-EE)*dlt(i,j,m,n)+(-real(i)*(real(i)-1)/2)*dlt(i-2,j,m,n)+(-real(j)*(real(j)-1)/2)*dlt(i,j-2,m,n)+(-2*al(b)**2)*(dlt(i+2,j,m,n)+dlt(i,j+2,m,n))) for i in range(dg(b)) for j in range(dg(b)-i))
@table(9,nb(),25,25)
def cf(c: Nat, b: Nat, m: Nat, n: Nat) -> Real:
    return (cf0(c,b,m,n) if c<6 else (-2*al(b)**2)*cf0(5,b,m,n) if c==6 else cf7(b,m,n) if c==7 else cf7(b,m,n)+sum((-sum(cf0(a,b,i,j) for a in range(5)))*dlt(i,j,m,n) for i in range(dg(b)) for j in range(dg(b)-i))) if m+n<sz(c,b) else 0
@table(5,5,2,25,25)
def bn(a: Nat, b: Nat, k: Nat, i: Nat, m: Nat) -> Real:
    return choose(i,m)*(XX(a,k)-XX(b,k))**(i-m)
@table(5,9,nb(),25,25)
def sh(a: Nat, c: Nat, b: Nat, m: Nat, n: Nat) -> Real:
    return (cf(c,b,m,n) if a==ce(b) else sum(cf(c,b,i,j)*(bn(a,ce(b),0,i,m)*bn(a,ce(b),1,j,n)) for i in range(sz(c,b)) for j in range(sz(c,b)-i))) if m+n<sz(c,b) else 0
@table(5,5,3)
def DX(a: Nat, b: Nat, k: Nat) -> Real:
    return 0 if a==b else XX(a,k)-XX(b,k)
def pr(w: Nat, a: Nat, z: Nat, c: Nat, d: Nat, I: Nat, J: Nat) -> Real:
    p = al(I)+al(J)
    h = 1/(2*p)
    L = sz(c,I)+sz(d,J)-1
    @table(3)
    def u(k: Nat) -> Real:
        return al(J)*DX(ce(J),ce(I),k)/p
    @table(3)
    def v(k: Nat) -> Real:
        return DX(a,ce(I),k)-u(k)
    x = p*sum(v(k)**2 for k in range(3))
    e = exp(-x)
    y = x if w==1 else -x
    ey = exp(-y)
    top = 0 if w==0 else boys(L-1,y)
    @table(0 if w==0 else L)
    def bo(n: Nat) -> Real:
        return qm_boys_down(n,L-1-n,y,ey,top) if 0<w and n<L and (w==1 or n+1==L or x<22) else boys(n,y)
    @table(0 if w==0 else L)
    def F(n: Nat) -> Real:
        return 2*pi/p*bo(n) if w==1 else 2*p*sqrt(pi/p)**3*e*sum(choose(n,k)*real(-1)**k*bo(k) for k in range(n+1))
    @table(2,L)
    def N(k: Nat, m: Nat) -> Real:
        return NN(u(k),h,m)
    @table(2,L,1 if w==0 else L)
    def Q(k: Nat, m: Nat, i: Nat) -> Real:
        return QQ(v(k),-h,m,i)
    @table(2,L,1 if w==0 else L)
    def U(k: Nat, m: Nat, i: Nat) -> Real:
        return sum(ch(m,i+t)*(Q(k,i+t,i)*N(k,m-(i+t))) for t in range(min(m,2*i)+1-i))
    @table(0 if w==0 else L,L)
    def T(n: Nat, i: Nat) -> Real:
        return sum(U(1,n,j)*F(i+j) for j in range(n+1)) if i+n<L else 0
    zz = UU(0,0,h,z,0)*sqrt(pi/p)**3
    @table(L,L)
    def M(m: Nat, n: Nat) -> Real:
        return (U(0,m,0)*(U(1,n,0)*zz) if w==0 else sum(U(0,m,i)*T(n,i) for i in range(m+1))) if m+n<L else 0
    def cv(s: Nat, t: Nat) -> Real:
        A = ce(I)
        return sum(sh(A,s,I,i,j)*sum(sh(A,t,J,m,n)*M(i+m,j+n) for m in range(sz(t,J)) for n in range(sz(t,J)-m)) for i in range(sz(s,I)) for j in range(sz(s,I)-i))
    return exp(-(al(I)*al(J)/p)*sum(DX(ce(J),ce(I),k)**2 for k in range(3)))*(2*cv(c,d) if c==d else cv(c,d)+cv(d,c))
def bil(w: Nat, a: Nat, z: Nat, c: Nat, d: Nat) -> Real:
    return sum(sum(pr(w,a,z,c,d,I,J) for J in range(I))+pr(w,a,z,c,d,I,I)/2 for I in range(nb()))
assert all(0<al(i) for i in range(nb()))

def gP() -> Nat: ...
def gl(i: Nat) -> Nat: ...
def gn(i: Nat) -> Nat: ...
def gN() -> Nat: ...
def gp(i: Nat, k: Nat) -> Nat: ...
def gi(i: Nat, t: Nat) -> Nat: ...
def ga(i: Nat) -> Real: ...
def gz(i: Nat) -> Real: ...
def gc(i: Nat, t: Nat) -> Real: ...
def kap() -> Real: ...
def eps() -> Real: ...
def ov(a: Real, A: Real, i: Nat, b: Real, B: Real, j: Nat) -> Real:
    return sum(choose(j,m)*(A-B)**(j-m)*NN(b*(B-A)/(a+b),1/(2*(a+b)),i+m) for m in range(j+1))*(exp(-(a*b/(a+b))*(B-A)**2)*sqrt(pi/(a+b)))
def slo(a: Real, A: Real, i: Nat, b: Real, B: Real, j: Nat) -> Real:
    def S(m: Nat) -> Real:
        return j*ov(a,A,m,b,B,j-1)-2*b*ov(a,A,m,b,B,j+1)
    return i*S(i-1)-2*a*S(i+1)
@table(3,5,5,gP(),gP())
def gS(k: Nat, a: Nat, b: Nat, s: Nat, t: Nat) -> Real:
    return ov(ga(s),XX(a,k),gn(s),ga(t),XX(b,k),gn(t))
@table(3,5,5,gP(),gP())
def gT(k: Nat, a: Nat, b: Nat, s: Nat, t: Nat) -> Real:
    return slo(ga(s),XX(a,k),gn(s),ga(t),XX(b,k),gn(t))/2+kap()**2/6*gS(k,a,b,s,t)
def gK(a: Nat, b: Nat, i: Nat, j: Nat, k: Nat, l: Nat, m: Nat, n: Nat) -> Real:
    return (gT(0,a,b,i,l)*gS(1,a,b,j,m)+gS(0,a,b,i,l)*gT(1,a,b,j,m))*gS(2,a,b,k,n)+gS(0,a,b,i,l)*gS(1,a,b,j,m)*gT(2,a,b,k,n)
@table(5,5,385,gN())
def gH(a: Nat, b: Nat, j: Nat, s: Nat) -> Real:
    return sum(gc(j,t)*gK(a,b,gp(s,0),gp(s,1),gp(s,2),gp(gi(j,t),0),gp(gi(j,t),1),gp(gi(j,t),2)) for t in range(gl(j))) if a<=b else 0
@table(5,5,385,385)
def GG(a: Nat, b: Nat, i: Nat, j: Nat) -> Real:
    return sum(gc(i,s)*gH(a,b,j,gi(i,s)) for s in range(gl(i))) if a<=b else sum(gc(j,s)*gH(b,a,i,gi(j,s)) for s in range(gl(j)))
@table(gP(),gP(),20)
def gU(s: Nat, t: Nat, i: Nat) -> Real:
    return UU(0,0,1/(2*(ga(s)+ga(t))),gn(s)+gn(t),i)
@table(60)
def gB(i: Nat) -> Real:
    return boys(i,0)
def gW(s: Nat, t: Nat) -> Real:
    f = 2*pi/(ga(gp(s,0))+ga(gp(t,0)))
    return sum(gU(gp(s,0),gp(t,0),i)*sum(gU(gp(s,1),gp(t,1),j)*sum(gU(gp(s,2),gp(t,2),k)*(f*gB(i+j+k)) for k in range(gn(gp(s,2))+gn(gp(t,2))+1)) for j in range(gn(gp(s,1))+gn(gp(t,1))+1)) for i in range(gn(gp(s,0))+gn(gp(t,0))+1))
@table(385)
def gV(i: Nat) -> Real:
    return sum(gc(i,s)*sum(gc(i,t)*gW(gi(i,s),gi(i,t)) for t in range(gl(i))) for s in range(gl(i)))
tau = 1-5*(1/(11*kap())+eps())
assert 0<kap()
assert 0<eps()
assert 0<tau
assert all(0<ga(gp(gi(i,s),0)) and ga(gp(gi(i,s),1))==ga(gp(gi(i,s),0)) and ga(gp(gi(i,s),2))==ga(gp(gi(i,s),0)) for i in range(385) for s in range(gl(i)))
assert all(sum((1/(kap()*(real(j)+l+1))-1/(11*kap()))**2 for l in range(10) for k in range(2*l+1) for j in range(10-l))+sum(GG(a,a,i,j)**2 for i in range(385) for j in range(385))-2*sum(gV(i)-1/(11*kap())*GG(a,a,i,i) for i in range(385))<=eps()**2 for a in range(5))
assert psd(1925,lambda i,j: (tau if i==j else 0)-GG(i//385,j//385,i%385,j%385)+gz(i)*gz(j))

nS = show(bil(0,0,0,5,5))
@table(5)
def nV(a: Nat) -> Real:
    return bil(1,a,0,5,5)
@table(5)
def nG(a: Nat) -> Real:
    return show(bil(0,0,0,a,a)-2*bil(1,a,0,a,5)+bil(2,a,0,5,5))
nR = show(bil(0,0,0,8,8)+2*bil(0,0,2,8,6)+bil(0,0,4,6,6))
nD = show(bil(0,0,0,7,5)+bil(0,0,2,6,5)-sum(nV(a) for a in range(5)))
nB = show((sqrt(nR)+sum(sqrt(nG(a)) for a in range(5)))**2)
nU = EE+nD/nS
nL = nU-show(1.0001*nB/nS/(-(kap()**2/2)-nU))
assert 0<nS
assert nL < -(kap()**2/2)
assert nB+(2*EE-nL+kap()**2/2)*nD+(EE-nL)*(EE+kap()**2/2)*nS<0
rep = sum(sum(real(1)*1/sqrt(sum((XX(a,k)-XX(b,k))**2 for k in range(3))) for b in range(a)) for a in range(5))

assert 1.378956995747724807172112<nL+rep
assert nU+rep<1.378956995747724807196324
```

The certificate's arrays, by value or by size: gc: 385 × 150; gi: 385 × 150; gl: 385; ga: 143; gn: 143; gz: 1925; gP = 143; gp: 2492 × 3; gN = 2492; kap = 2.029; eps = 0.0026; nb = 1123; ce: 1123; al: 1123; dg: 1123; raw: 6 × 39171; ofs: 1124; en = [-2.4234244732383217, 0.0].

The calls to `show` printed:

```text
[1.002604102029623609030079 +/- 1.68e-25]
[2.100456506344648820022679e-23 +/- 1.61e-48]
[4.513878703628529722761908e-23 +/- 4.87e-48]
[4.373554573050354657793260e-24 +/- 3.21e-49]
[4.703844536529937151861293e-23 +/- 3.76e-48]
[4.055954370849732367159816e-23 +/- 1.57e-48]
[4.556322690129330973839381e-21 +/- 1.04e-47]
[-1.179239037482845273663949e-14 +/- 5.16e-40]
[8.858678442508649617456326e-21 +/- 4.87e-46]
[2.420947077997013364648298e-20 +/- 4.68e-45]
```

## Proof

Comments that start with `-->` or `/->` are Lean's own output: what is new in the first goal and its hypotheses before the next tactic, apart from very long entries. In them, … is a subterm that hasn't changed since that goal or hypothesis was last shown.

```lean
-- Left out here: 1103 repetitive declarations (Config, unit, unitOf, …, green₁).
section
noncomputable section
namespace W
open QM Numerics Finset Real
lemma qq0 (t i:ℕ) (h:t< i ∨ 2*i<t): qq t i=0 := by
  induction i generalizing t with
  --> h : t < 0 ∨ 2 * 0 < t  ⊢ qq t 0 = 0
  | zero => rw [qq]; simp; /-> ⊢ ¬t = 0 -/ omega
  | succ i ih =>
    --> ih : ∀ (t : ℕ), t < i ∨ 2 * i < t → qq t i = 0;  h : t < i + 1 ∨ 2 * (i + 1) < t  ⊢ qq t (i + 1) = 0
    rw [qq]
    --> ⊢ (if i + 1 = 0 then ↑(if t = 0 then 1 else 0) else if t = 0 then 0 else qq (t - 1) (i + 1 - 1) + ↑(t - 1) * qq (t - 2) (i + 1 - 1)) = 0
    rcases t with _|_|t
    --> h : 0 < i + 1 ∨ 2 * (i + 1) < 0
    --> ⊢ (if i + 1 = 0 then ↑(if 0 = 0 then 1 else 0) else if 0 = 0 then 0 else qq (0 - 1) (i + 1 - 1) + ↑(0 - 1) * qq (0 - 2) (i + 1 - 1)) = 0
    · simp
    --> h : 0 + 1 < i + 1 ∨ 2 * (i + 1) < 0 + 1
    --> ⊢ (if i + 1 = 0 then ↑(if 0 + 1 = 0 then 1 else 0) else if 0 + 1 = 0 then 0 else qq (0 + 1 - 1) (i + 1 - 1) + ↑(0 + 1 - 1) * qq (0 + 1 - 2) (i + 1 - 1)) = 0
    · simp [ih 0 (by omega)]
    --> h : t + 1 + 1 < i + 1 ∨ 2 * (i + 1) < t + 1 + 1
    --> ⊢ (if i + 1 = 0 then ↑(if t + 1 + 1 = 0 then 1 else 0) else if t + 1 + 1 = 0 then 0 else qq (t + 1 + 1 - 1) (i + 1 - 1) + ↑(t + 1 + 1 - 1) * qq (t + 1 + 1 - 2) (i + 1 - 1)) = 0
    · simp [ih t (by omega),ih (t+1) (by omega)]
lemma Qz {d h:ℝ} {t i:ℕ} (H:t< i ∨ 2*i<t): QQ d h t i=0 := by simp [QQ,H]
lemma Qe (d h:ℝ) (t i:ℕ): QQ d h t i=qq t i*d^(2*i-t)*h^(t-i) := by
  unfold QQ; /-> ⊢ (if t < i ∨ 2 * i < t then 0 else …) = qq t i * d ^ (2 * i - t) * h ^ (t - i) -/ split_ifs with H <;> simp [qq0,H]
@[simp] lemma Q00 (d h:ℝ): QQ d h 0 0=1 := by rw [Qe,qq]; /-> ⊢ (if 0 = 0 then ↑(if 0 = 0 then 1 else 0) else if 0 = 0 then 0 else qq (0 - 1) (0 - 1) + ↑(0 - 1) * qq (0 - 2) (0 - 1)) * d ^ (2 * 0 - 0) * h ^ (0 - 0) = 1 -/ simp
lemma Qs (d h:ℝ) (t i:ℕ): QQ d h (t+1) (i+1)=d*QQ d h t i+h*(t*QQ d h (t-1) i) := by
  simp only [Qe]
  --> ⊢ qq (t + 1) (i + 1) * d ^ (2 * (i + 1) - (t + 1)) * h ^ (t + 1 - (i + 1)) = d * (qq t i * d ^ (2 * i - t) * h ^ (t - i)) + h * (↑t * (qq (t - 1) i * d ^ (2 * i - (t - 1)) * h ^ (t - 1 - i)))
  rw [show qq (t+1) (i+1)=qq t i+t*qq (t-1) i by rw [qq]; simp,add_mul,add_mul]
  --> ⊢ qq t i * d ^ (2 * (i + 1) - (t + 1)) * h ^ (t + 1 - (i + 1)) + ↑t * qq (t - 1) i * d ^ (2 * (i + 1) - (t + 1)) * h ^ (t + 1 - (i + 1)) = …
  congr 1
  --> ⊢ qq t i * d ^ (2 * (i + 1) - (t + 1)) * h ^ (t + 1 - (i + 1)) = d * (qq t i * d ^ (2 * i - t) * h ^ (t - i))
  · by_cases H:t< i ∨ 2*i<t
    --> H : t < i ∨ 2 * i < t
    · simp [qq0 _ _ H]
    --> H : ¬(t < i ∨ 2 * i < t)
    rw [show 2*(i+1)-(t+1)=2*i-t+1 by omega,Nat.add_sub_add_right]; /-> ⊢ qq t i * d ^ (2 * i - t + 1) * h ^ (t - i) = d * (qq t i * d ^ (2 * i - t) * h ^ (t - i)) -/ ring
  --> ⊢ ↑t * qq (t - 1) i * d ^ (2 * (i + 1) - (t + 1)) * h ^ (t + 1 - (i + 1)) = h * (↑t * (qq (t - 1) i * d ^ (2 * i - (t - 1)) * h ^ (t - 1 - i)))
  · rcases t with _|t
    --> ⊢ ↑0 * qq (0 - 1) i * d ^ (2 * (i + 1) - (0 + 1)) * h ^ (0 + 1 - (i + 1)) = h * (↑0 * (qq (0 - 1) i * d ^ (2 * i - (0 - 1)) * h ^ (0 - 1 - i)))
    · simp
    --> ⊢ ↑(t + 1) * qq (t + 1 - 1) i * d ^ (2 * (i + 1) - (t + 1 + 1)) * h ^ (t + 1 + 1 - (i + 1)) = h * (↑(t + 1) * (qq (t + 1 - 1) i * d ^ (2 * i - (t + 1 - 1)) * h ^ (t + 1 - 1 - i)))
    by_cases H:t< i ∨ 2*i<t
    --> H : t < i ∨ 2 * i < t
    · simp [qq0 _ _ H]
    --> H : ¬(t < i ∨ 2 * i < t)
    rw [show 2*(i+1)-(t+1+1)=2*i-t by omega,show t+1+1-(i+1)=t-i+1 by omega,Nat.add_sub_cancel]; /-> ⊢ ↑(t + 1) * qq t i * d ^ (2 * i - t) * h ^ (t - i + 1) = h * (↑(t + 1) * (qq t i * d ^ (2 * i - t) * h ^ (t - i))) -/ ring
def Rec (u h:ℝ) (f:ℕ→ℝ) := ∀ m, f (m+1)=u*f m+h*(m*f (m-1))
def PP (d h s:ℝ) (t:ℕ) := ∑ i∈range (t+1),QQ d h t i*s^i
lemma Pe (d h s:ℝ) {t n:ℕ} (H:t<n): PP d h s t=∑ i∈range n,QQ d h t i*s^i :=
  sum_subset (range_mono H) fun i _ hi => by rw [Qz (by simp at hi; omega),zero_mul]
lemma Pr (d h s:ℝ): Rec (s*d) (s*h) (PP d h s) := fun m => by
  --> ⊢ PP d h s (m + 1) = s * d * PP d h s m + s * h * (↑m * PP d h s (m - 1))
  rw [Pe d h s (show m-1 < m+1 by omega),PP,PP,sum_range_succ',Qz (i:=0) (by omega)]
  --> ⊢ ∑ k ∈ range (m + 1), QQ d h (m + 1) (k + 1) * s ^ (k + 1) + 0 * s ^ 0 = s * d * ∑ i ∈ range (m + 1), QQ d h m i * s ^ i + s * h * (↑m * ∑ i ∈ range (m + 1), QQ d h (m - 1) i * s ^ i)
  simp only [Qs,mul_sum,←sum_add_distrib,zero_mul,add_zero]
  --> ⊢ ∑ x ∈ range (m + 1), (d * QQ d h m x + h * (↑m * QQ d h (m - 1) x)) * s ^ (x + 1) = ∑ x ∈ range (m + 1), (s * d * (QQ d h m x * s ^ x) + s * h * (↑m * (QQ d h (m - 1) x * s ^ x)))
  exact sum_congr rfl fun _ _ => by ring
lemma Nr (u h:ℝ): Rec u h (NN u h) := fun m => by simpa [PP,NN] using Pr u h 1 m
@[simp] lemma N0 (u h:ℝ): NN u h 0=1 := by simp [NN]
lemma Rec.eq {u h f} (H:Rec u h f) (m): f m=f 0*NN u h m := by
  induction m using Nat.strong_induction_on with | _ m ih =>
  --> ih : ∀ m_1 < m, f m_1 = f 0 * NN u h m_1
  rcases m with _|m
  --> ih : ∀ m < 0, f m = f 0 * NN u h m  ⊢ f 0 = f 0 * NN u h 0
  · simp
  --> ih : ∀ m_1 < m + 1, f m_1 = f 0 * NN u h m_1  ⊢ f (m + 1) = f 0 * NN u h (m + 1)
  rw [H,Nr,ih m (by omega),ih (m-1) (by omega)]; /-> ⊢ u * (f 0 * NN u h m) + h * (↑m * (f 0 * NN u h (m - 1))) = f 0 * (u * NN u h m + h * (↑m * NN u h (m - 1))) -/ ring
def cv (f g:ℕ→ℝ) (m:ℕ) := ∑ t∈range (m+1),(m.choose t:ℝ)*(f t*g (m-t))
lemma cvc (f g m): cv f g m=cv g f m := by
  rw [cv,←sum_range_reflect]; refine sum_congr rfl fun t ht => ?_
  --> t : ℕ;  ht : t ∈ range (m + 1)
  --> ⊢ ↑(m.choose (m + 1 - 1 - t)) * (f (m + 1 - 1 - t) * g (m - (m + 1 - 1 - t))) = ↑(m.choose t) * (g t * f (m - t))
  have H:=mem_range_succ_iff.1 ht
  --> H : t ≤ m
  rw [Nat.add_sub_cancel,Nat.choose_symm H,Nat.sub_sub_self H]; /-> ⊢ ↑(m.choose t) * (f (m - t) * g t) = ↑(m.choose t) * (g t * f (m - t)) -/ ring
lemma cvs {u h f} (H:Rec u h f) (g m): cv (fun t=>f (t+1)) g m=u*cv f g m+h*(m*cv f g (m-1)) := by
  have : m*cv f g (m-1)=cv (fun t=>t*f (t-1)) g m := by
    rcases m with _|m
    --> ⊢ ↑0 * cv f g (0 - 1) = cv (fun t => ↑t * f (t - 1)) g 0
    · simp [cv]
    --> ⊢ ↑(m + 1) * cv f g (m + 1 - 1) = cv (fun t => ↑t * f (t - 1)) g (m + 1)
    symm; rw [cv,sum_range_succ']; simp [cv,mul_sum]
    --> ⊢ ∑ x ∈ range (m + 1), ↑((m + 1).choose (x + 1)) * ((↑x + 1) * f x * g (m - x)) = ∑ i ∈ range (m + 1), (↑m + 1) * (↑(m.choose i) * (f i * g (m - i)))
    refine sum_congr rfl fun t _ => ?_
    --> t : ℕ;  x✝ : t ∈ range (m + 1)
    --> ⊢ ↑((m + 1).choose (t + 1)) * ((↑t + 1) * f t * g (m - t)) = (↑m + 1) * (↑(m.choose t) * (f t * g (m - t)))
    have : ((m:ℝ)+1)*m.choose t=(m+1).choose (t+1)*(t+1) := by exact_mod_cast Nat.add_one_mul_choose_eq m t
    linear_combination (-f t*g (m-t))*this
  rw [this]; simp only [cv,mul_sum,←sum_add_distrib]
  --> ⊢ ∑ x ∈ range (m + 1), ↑(m.choose x) * (f (x + 1) * g (m - x)) = ∑ x ∈ range (m + 1), (u * (↑(m.choose x) * (f x * g (m - x))) + h * (↑(m.choose x) * (↑x * f (x - 1) * g (m - x))))
  exact sum_congr rfl fun _ _ => by rw [H]; /-> x✝ : x✝¹ ∈ range (m + 1)  ⊢ ↑(m.choose x✝¹) * ((u * f x✝¹ + h * (↑x✝¹ * f (x✝¹ - 1))) * g (m - x✝¹)) = u * (↑(m.choose x✝¹) * (f x✝¹ * g (m - x✝¹))) + h * (↑(m.choose x✝¹) * (↑x✝¹ * f (x✝¹ - 1) * g (m - x✝¹))) -/ ring
lemma Us (u d h s:ℝ) (m): NN (u+s*d) (h-s*h) m=∑ i∈range (m+1),UU u d h m i*s^i := by
  have R: Rec (u+s*d) (h-s*h) (cv (PP d (-h) s) (NN u h)) := fun m => by
    --> ⊢ cv (PP d (-h) s) (NN u h) (m + 1) = (u + s * d) * cv (PP d (-h) s) (NN u h) m + (h - s * h) * (↑m * cv (PP d (-h) s) (NN u h) (m - 1))
    have L (f g): cv f g (m+1)=cv f (fun t=>g (t+1)) m+cv (fun t=>f (t+1)) g m := by
      rw [cv,sum_choose_succ_mul (fun a b=>f a*g b)]; congr 1
      --> ⊢ ∑ i ∈ range (m + 1), ↑(m.choose i) * (f i * g (m + 1 - i)) = cv f (fun t => g (t + 1)) m
      exact sum_congr rfl fun t ht => by rw [Nat.sub_add_comm (mem_range_succ_iff.1 ht)]
    rw [L,cvs (Pr _ _ _),cvc,cvs (Nr _ _)]; simp only [cvc (NN u h)]; /-> ⊢ u * cv (PP d (-h) s) (NN u h) m + h * … + (s * d * cv (PP d (-h) s) (NN u h) m + s * -h * (↑m * cv (PP d (-h) s) (NN u h) (m - 1))) = (u + s * d) * cv (PP d (-h) s) (NN u h) m + (h - s * h) * (↑m * cv (PP d (-h) s) (NN u h) (m - 1)) -/ ring
  have := R.eq m
  --> this : cv (PP d (-h) s) (NN u h) m = cv (PP d (-h) s) (NN u h) 0 * NN (u + s * d) (h - s * h) m
  rw [show cv _ _ 0=1 by simp [cv,PP],one_mul] at this
  --> this : cv (PP d (-h) s) (NN u h) m = NN (u + s * d) (h - s * h) m
  rw [←this]; simp only [cv,UU,ch,sum_mul]; rw [sum_comm]
  --> ⊢ ∑ t ∈ range (m + 1), ↑(m.choose t) * (PP d (-h) s t * NN u h (m - t)) = ∑ y ∈ range (m + 1), ∑ x ∈ range (m + 1), ↑(m.choose y) * (QQ d (-h) y x * NN u h (m - y)) * s ^ x
  refine sum_congr rfl fun t ht => ?_
  --> t : ℕ;  ht : t ∈ range (m + 1)
  --> ⊢ … = ∑ x ∈ range (m + 1), ↑(m.choose t) * (QQ d (-h) t x * NN u h (m - t)) * s ^ x
  rw [Pe _ _ _ (mem_range.1 ht),sum_mul,mul_sum]
  --> ⊢ ∑ i ∈ range (m + 1), ↑(m.choose t) * (QQ d (-h) t i * s ^ i * NN u h (m - t)) = …
  exact sum_congr rfl fun _ _ => by ring
lemma Uf (u d h:ℝ) (m i:ℕ): ∑ t∈range (min m (2*i)+1-i),ch m (i+t)*(QQ d (-h) (i+t) i*NN u h (m-(i+t)))=UU u d h m i := by
  rw [←sum_Ico_eq_sum_range (fun t=>ch m t*(QQ d (-h) t i*NN u h (m-t)))]
  --> ⊢ ∑ k ∈ Ico i (min m (2 * i) + 1), ch m k * (QQ d (-h) k i * NN u h (m - k)) = UU u d h m i
  refine sum_subset (fun t => by simp; omega) fun t a b => ?_
  --> t : ℕ;  a : t ∈ range (m + 1);  b : t ∉ Ico i (min m (2 * i) + 1)
  --> ⊢ ch m t * (QQ d (-h) t i * NN u h (m - t)) = 0
  rw [Qz (by simp at a b; omega)]; /-> ⊢ ch m t * (0 * NN u h (m - t)) = 0 -/ simp
lemma U0 (u d h:ℝ) (m): UU u d h m 0=NN u h m := by
  simpa [sum_range_succ'] using (Us u d h 0 m).symm
lemma i1 {p:ℝ} (hp:0<p) (A P:ℝ) (m:ℕ): Integrable fun x:ℝ=>(x-A)^m*exp (-p*(x-P)^2) := …  -- left out, as it's proved elsewhere
lemma m1 {p:ℝ} (hp:0<p) (A P:ℝ) (m:ℕ): ∫ x:ℝ,(x-A)^m*exp (-p*(x-P)^2)=√(π/p)*NN (P-A) (1/(2*p)) m := by
  have R: Rec (P-A) (1/(2*p)) fun m=>∫ x:ℝ,(x-A)^m*exp (-p*(x-P)^2) := fun m => by
    --> ⊢ (fun m => …) (m + 1) = (P - A) * (fun m => ∫ (x : ℝ), (x - A) ^ m * rexp (-p * (x - P) ^ 2)) m + 1 / (2 * p) * (↑m * (fun m => ∫ (x : ℝ), (x - A) ^ m * rexp (-p * (x - P) ^ 2)) (m - 1))
    have I:=i1 hp A P
    --> I : ∀ (m : ℕ), Integrable (fun x => (x - A) ^ m * rexp (-p * (x - P) ^ 2)) volume
    have a:=(I m).const_mul (P-A)
    --> a : Integrable (fun x => (P - A) * ((x - A) ^ m * rexp (-p * (x - P) ^ 2))) volume
    have b:=((I (m-1)).const_mul m).const_mul (1/(2*p))
    --> b : Integrable (fun x => 1 / (2 * p) * (↑m * ((x - A) ^ (m - 1) * rexp (-p * (x - P) ^ 2)))) volume
    have := integral_eq_zero_of_hasDerivAt_of_integrable (fun x=>?_) ((a.add b).sub (I (m+1))) ((I m).const_mul (1/(2*p)))
    --> this : ∫ (x : ℝ), (((fun x => (P - A) * ((x - A) ^ m * rexp (-p * (x - P) ^ 2))) + fun x => 1 / (2 * p) * (↑m * ((x - A) ^ (m - 1) * rexp (-p * (x - P) ^ 2)))) - fun x => (x - A) ^ (m + 1) * rexp (-p * (x - P) ^ 2)) x = 0
    · rw [integral_sub' (a.add b) (I _),integral_add' a b] at this
      --> this : ((∫ (a : ℝ), (P - A) * ((a - A) ^ m * rexp (-p * (a - P) ^ 2))) + ∫ (a : ℝ), 1 / (2 * p) * (↑m * ((a - A) ^ (m - 1) * rexp (-p * (a - P) ^ 2)))) - ∫ (a : ℝ), (a - A) ^ (m + 1) * rexp (-p * (a - P) ^ 2) = 0
      simp only [integral_const_mul] at this ⊢; /-> this : ((P - A) * ∫ (a : ℝ), (a - A) ^ m * rexp (-p * (a - P) ^ 2)) + 1 / (2 * p) * (↑m * ∫ (a : ℝ), (a - A) ^ (m - 1) * rexp (-p * (a - P) ^ 2)) - … = 0  ⊢ ∫ (x : ℝ), (x - A) ^ (m + 1) * rexp (-p * (x - P) ^ 2) = ((P - A) * …) + 1 / (2 * p) * (↑m * ∫ (x : ℝ), (x - A) ^ (m - 1) * rexp (-p * (x - P) ^ 2)) -/ linarith
    --> x : ℝ
    --> ⊢ HasDerivAt (fun x => 1 / (2 * p) * ((x - A) ^ m * rexp (-p * (x - P) ^ 2))) ((((fun x => (P - A) * ((x - A) ^ m * rexp (-p * (x - P) ^ 2))) + fun x => 1 / (2 * p) * (↑m * ((x - A) ^ (m - 1) * rexp (-p * (x - P) ^ 2)))) - fun x => (x - A) ^ (m + 1) * rexp (-p * (x - P) ^ 2)) x) x
    refine (((((hasDerivAt_id' x).sub_const A).fun_pow m).mul ((((hasDerivAt_id' x).sub_const P).fun_pow 2).const_mul (-p)).exp).const_mul (1/(2*p))).congr_deriv ?_
    --> ⊢ 1 / (2 * p) * (↑m * (x - A) ^ (m - 1) * 1 * rexp (-p * (x - P) ^ 2) + (x - A) ^ m * (rexp (-p * (x - P) ^ 2) * (-p * (↑2 * (x - P) ^ (2 - 1) * 1)))) = … x
    simp; field_simp; /-> ⊢ ↑m * (x - A) ^ (m - 1) + -(p * 2 * (x - P) * (x - A) ^ m) = p * 2 * (x - A) ^ m * (P - A) + ↑m * (x - A) ^ (m - 1) - p * 2 * (x - A) ^ (m + 1) -/ ring
  rw [R.eq m]; simp only [pow_zero,one_mul]
  --> ⊢ (∫ (x : ℝ), rexp (-p * (x - P) ^ 2)) * NN (P - A) (1 / (2 * p)) m = √(π / p) * NN (P - A) (1 / (2 * p)) m
  rw [integral_sub_right_eq_self (fun x=>exp (-p*x^2)),integral_gaussian]
lemma gp1 {p q:ℝ} (h:0<p+q) (P C x:ℝ): exp (-p*(x-P)^2)*exp (-q*(x-C)^2)=exp (-(p*q/(p+q))*(C-P)^2)*exp (-(p+q)*(x-(P+q*(C-P)/(p+q)))^2) := by
  simp only [←exp_add]; congr 1; field_simp; /-> ⊢ (-(p * (x - P) ^ 2) + -(q * (x - C) ^ 2)) * (p + q) = -(p * q * (C - P) ^ 2) + -(x * (p + q) - (P * (p + q) + q * (C - P))) ^ 2 -/ ring
lemma ens (p:ℝ) (x y:Space): exp (-p*‖x-y‖^2)=∏ k,exp (-p*(x k-y k)^2) := by
  rw [EuclideanSpace.real_norm_sq_eq,mul_sum,exp_sum]; rfl
lemma ip (f:Fin 3→ℝ→ℝ): ∫ x:Space,∏ k,f k (x k)=∏ k,∫ x,f k x := …  -- left out, as it's much like another proof
def mo (p:ℝ) (A P:Space) (l:Fin 3→ℕ) (x:Space) := (∏ k,(x k-A k)^l k)*exp (-p*‖x-P‖^2)
lemma tmo {p} (hp:0<p) (A P l): Trial (mo p A P l) :=
  (Trial.gaussian (Proper.id.sub_const P) hp).tempered_mul
    (Tempered.prod _ fun k _ => ((Tempered.id.coord k).sub (.const _)).pow _)
lemma mo0 {p} (hp:0<p) (A P l): ∫ x,mo p A P l x=∏ k,√(π/p)*NN (P k-A k) (1/(2*p)) (l k) := by
  simp only [←m1 hp,←ip,mo,ens,prod_mul_distrib]
def S3 (p:ℝ) (A P C:Space) (l:Fin 3→ℕ) (F:ℕ→ℝ) :=
  let U:=fun k=>UU (P k-A k) (C k-P k) (1/(2*p)) (l k)
  ∑ i∈range (l 0+1),U 0 i*∑ j∈range (l 1+1),U 1 j*∑ k∈range (l 2+1),U 2 k*F (i+j+k)
lemma S3m (p A P C l F) (c:ℝ): c*S3 p A P C l F=S3 p A P C l fun n=>c*F n := by
  simp only [S3,mul_left_comm _ c,←mul_sum]
lemma mog {p q s:ℝ} (hp:0<p) (hq:0≤q) (hs:s=q/(p+q)) (A P C l): ∫ x,exp (-q*‖x-C‖^2)*mo p A P l x=
    (√(π/(p+q))^3*exp (-(p*s)*‖C-P‖^2))*S3 p A P C l (s^·) := by
  have H:0<p+q := by linarith
  have a (k): ∫ x:ℝ,(x-A k)^l k*(exp (-p*(x-P k)^2)*exp (-q*(x-C k)^2))=exp (-(p*s)*(C k-P k)^2)*(√(π/(p+q))*NN (P k-A k+s*(C k-P k)) (1/(2*p)-s*(1/(2*p))) (l k)) := by
    simp only [gp1 H,mul_left_comm (_^l k),integral_const_mul,m1 H]
    --> ⊢ rexp (-(p * q / (p + q)) * (C.ofLp k - P.ofLp k) ^ 2) * (√(π / (p + q)) * NN (P.ofLp k + q * (C.ofLp k - P.ofLp k) / (p + q) - A.ofLp k) (1 / (2 * (p + q))) (l k)) = …
    subst hs; congr 2
    --> ⊢ -(p * q / (p + q)) * (C.ofLp k - P.ofLp k) ^ 2 = -(p * (q / (p + q))) * (C.ofLp k - P.ofLp k) ^ 2
    · ring
    --> ⊢ … = NN (P.ofLp k - A.ofLp k + q / (p + q) * (C.ofLp k - P.ofLp k)) (1 / (2 * p) - q / (p + q) * (1 / (2 * p))) (l k)
    congr 1 <;> field_simp <;> ring
  have b:=ip fun k x=>(x-A k)^l k*(exp (-p*(x-P k)^2)*exp (-q*(x-C k)^2))
  --> b : ∫ (x : Space), ∏ k, (x.ofLp k - A.ofLp k) ^ l k * (rexp (-p * (x.ofLp k - P.ofLp k) ^ 2) * rexp (-q * (x.ofLp k - C.ofLp k) ^ 2)) = ∏ k, ∫ (x : ℝ), (x - A.ofLp k) ^ l k * (rexp (-p * (x - P.ofLp k) ^ 2) * rexp (-q * (x - C.ofLp k) ^ 2))
  simp only [a] at b
  --> b : ∫ (x : Space), ∏ x_1, (x.ofLp x_1 - A.ofLp x_1) ^ l x_1 * (rexp (-p * (x.ofLp x_1 - P.ofLp x_1) ^ 2) * rexp (-q * (x.ofLp x_1 - C.ofLp x_1) ^ 2)) = ∏ x, rexp (-(p * s) * (C.ofLp x - P.ofLp x) ^ 2) * (√(π / (p + q)) * NN (P.ofLp x - A.ofLp x + s * (C.ofLp x - P.ofLp x)) (1 / (2 * p) - s * (1 / (2 * p))) (l x))
  have c: S3 p A P C l (s^·)=∏ k,NN (P k-A k+s*(C k-P k)) (1/(2*p)-s*(1/(2*p))) (l k) := by
    rw [Fin.prod_univ_three,mul_assoc]; simp only [Us,S3,sum_mul]; simp only [mul_sum]
    exact sum_congr rfl fun _ _ => sum_congr rfl fun _ _ => sum_congr rfl fun _ _ => by ring
  rw [c]; simp only [mo,ens,Fin.prod_univ_three] at b ⊢
  refine Eq.trans ?_ (b.trans (by ring))
  congr 1; ext x; ring
lemma mix {p:ℝ} (hp:0<p) (A P C l) (V:Space→ℝ) (hV:Weight V) (r q s c:ℝ→ℝ) (mr:Measurable r) (mq:Measurable q) (cs:Continuous s) (K:ℝ)
    (h:∀ w∈Set.Ioo (0:ℝ) 1,0≤r w ∧ 0≤q w ∧ s w=q w/(p+q w) ∧ r w*√(π/(p+q w))^3=K)
    (e:∀ x,0<‖x-C‖→ V x≠0 ∧ ∫ w in Set.Ioo 0 1,r w*exp (-q w*‖x-C‖^2)=V x):
    ∫ x,V x*mo p A P l x=S3 p A P C l fun n=>K*∫ w in (0:ℝ)..1,exp (-(p*s w)*‖C-P‖^2)*s w^n := by
  have aw:∀ᵐ x:Space,0<‖x-C‖ := (Measure.ae_ne volume C).mono fun x => norm_sub_pos_iff.2
  have T:=(tmo hp A P l).rapid
  --> T : Rapid (mo p A P l)
  have mm:=T.measurable
  --> mm : Measurable (mo p A P l)
  have I:Integrable (Function.uncurry fun x w=>r w*exp (-q w*‖x-C‖^2)*mo p A P l x) (volume.prod (volume.restrict (Set.Ioo 0 1))) := by
    refine (integrable_prod_iff (Measurable.aestronglyMeasurable (by unfold Function.uncurry; fun_prop))).2 ⟨aw.mono fun x hx=>?_,(hV.mul_rapid T.abs).integrable.congr (aw.mono fun x hx=>?_)⟩
    --> x : Space;  hx : 0 < ‖x - C‖
    --> ⊢ Integrable (fun y => Function.uncurry (fun x w => …) (x, y)) (volume.restrict (Set.Ioo 0 1))
    · exact (Integrable.of_integral_ne_zero ((e x hx).2.trans_ne (e x hx).1)).mul_const (mo p A P l x)
    --> x : Space;  hx : 0 < ‖x - C‖
    --> ⊢ (fun x => V x * |mo p A P l x|) x = (fun x => ∫ (y : ℝ) in Set.Ioo 0 1, ‖Function.uncurry (fun x w => …) (x, y)‖) x
    dsimp only [Function.uncurry]; rw [←(e x hx).2,←integral_mul_const]
    --> ⊢ ∫ (a : ℝ) in Set.Ioo 0 1, r a * rexp (-q a * ‖x - C‖ ^ 2) * |mo p A P l x| = ∫ (y : ℝ) in Set.Ioo 0 1, ‖r y * rexp (-q y * ‖x - C‖ ^ 2) * mo p A P l x‖
    exact setIntegral_congr_fun measurableSet_Ioo fun w hw=>by simp [abs_of_nonneg (h w hw).1]
  calc _ = ∫ x,∫ w in Set.Ioo 0 1,r w*exp (-q w*‖x-C‖^2)*mo p A P l x := integral_congr_ae (aw.mono fun x hx=>by simp only [integral_mul_const,(e x hx).2])
    _ = ∫ w in (0:ℝ)..1,S3 p A P C l fun n=>K*(exp (-(p*s w)*‖C-P‖^2)*s w^n) := by
      rw [integral_integral_swap I,intervalIntegral.integral_of_le zero_le_one,integral_Ioc_eq_integral_Ioo]
      --> ⊢ ∫ (y : ℝ) in Set.Ioo 0 1, ∫ (x : Space), r y * rexp (-q y * ‖x - C‖ ^ 2) * mo p A P l x = ∫ (t : ℝ) in Set.Ioo 0 1, S3 p A P C l fun n => K * (rexp (-(p * s t) * ‖C - P‖ ^ 2) * s t ^ n) ∂volume
      refine setIntegral_congr_fun measurableSet_Ioo fun w hw=>?_
      --> w : ℝ;  hw : w ∈ Set.Ioo 0 1
      --> ⊢ ∫ (x : Space), r w * rexp (-q w * ‖x - C‖ ^ 2) * mo p A P l x = S3 p A P C l fun n => K * (rexp (-(p * s w) * ‖C - P‖ ^ 2) * s w ^ n)
      obtain ⟨_,a,b,c⟩:=h w hw
      --> left✝ : 0 ≤ r w;  a : 0 ≤ q w;  b : s w = q w / (p + q w);  c : r w * √(π / (p + q w)) ^ 3 = K
      simp only [mul_assoc,integral_const_mul,mog hp a b,S3m,←c]
    _ = _ := by
      simp (disch:=exact fun _ _=>Continuous.intervalIntegrable (by fun_prop) _ _) only [S3,intervalIntegral.integral_finsetSum,intervalIntegral.integral_const_mul]
lemma sub1 (f f' g F:ℝ→ℝ) (a:∀ w∈Set.Ioo (0:ℝ) 1,HasDerivAt f (f' w) w ∧ 0<f w ∧ g (f w)=w) (b:∀ t,0<t→ g t∈Set.Ioo 0 1 ∧ f (g t)=t):
    ∫ w in Set.Ioo 0 1,|f' w| *F (f w)=∫ t in Set.Ioi 0,F t := by
  have : f '' Set.Ioo 0 1=Set.Ioi 0 := Set.ext fun t=>⟨by rintro ⟨w,h,rfl⟩; exact (a w h).2.1,fun h=>⟨_,b t h⟩⟩
  rw [←this,integral_image_eq_integral_abs_deriv_smul measurableSet_Ioo (fun w h=>(a w h).1.hasDerivWithinAt) (Set.LeftInvOn.injOn (f₁':=g) fun w h=>(a w h).2.2)]; /-> ⊢ ∫ (w : ℝ) in Set.Ioo 0 1, |f' w| * F (f w) = ∫ (x : ℝ) in Set.Ioo 0 1, |f' x| • F (f x) -/ rfl
lemma mo1 {p} (hp:0<p) (A P C l): ∫ x,1/‖x-C‖*mo p A P l x=S3 p A P C l fun n=>2*π/p*boys n (p*‖C-P‖^2) := by
  obtain ⟨a,ha,rfl⟩:∃ a:ℝ,0<a ∧ p=a^2 := ⟨√p,by positivity,(sq_sqrt hp.le).symm⟩
  --> ⊢ ∫ (x : Space), 1 / ‖x - C‖ * mo (a ^ 2) A P l x = S3 (a ^ 2) A P C l fun n => 2 * π / a ^ 2 * boys n (a ^ 2 * ‖C - P‖ ^ 2)
  have z (w) (h:w∈Set.Ioo (0:ℝ) 1): ∃ v,0<v ∧ 0<w ∧ √(1-w^2)=v ∧ v^2=1-w^2 ∧ a^2+(a*w/v)^2=(a/v)^2 := by
    have :0<1-w^2 := by nlinarith [h.1,h.2]
    refine ⟨_,sqrt_pos.2 this,h.1,rfl,sq_sqrt this.le,?_⟩
    --> ⊢ a ^ 2 + (a * w / √(1 - w ^ 2)) ^ 2 = (a / √(1 - w ^ 2)) ^ 2
    simp only [div_pow,sq_sqrt this.le]; field_simp; /-> ⊢ 1 - w ^ 2 + w ^ 2 = 1 -/ ring
  rw [mix hp A P C l _ (by fun_prop) (fun w=>2/√π*|a/√(1-w^2)^3|) (fun w=>(a*w/√(1-w^2))^2) (·^2) id (by fun_prop) (by fun_prop) (by fun_prop) (2*π/a^2)]
  --> ⊢ (S3 (a ^ 2) A P C l fun n => 2 * π / a ^ 2 * ∫ (w : ℝ) in 0..1, rexp (-(a ^ 2 * w ^ 2) * ‖C - P‖ ^ 2) * (w ^ 2) ^ n) = …
  · congr 1; ext n; unfold boys; congr 2; ext w; /-> n : ℕ;  w : ℝ  ⊢ rexp (-(a ^ 2 * w ^ 2) * ‖C - P‖ ^ 2) * (w ^ 2) ^ n = w ^ (2 * n) * rexp (-(a ^ 2 * ‖C - P‖ ^ 2) * w ^ 2) -/ ring_nf
  --> ⊢ ∀ w ∈ Set.Ioo 0 1, 0 ≤ 2 / √π * |a / √(1 - w ^ 2) ^ 3| ∧ 0 ≤ (a * w / √(1 - w ^ 2)) ^ 2 ∧ w ^ 2 = (a * w / √(1 - w ^ 2)) ^ 2 / (a ^ 2 + (a * w / √(1 - w ^ 2)) ^ 2) ∧ 2 / √π * |a / √(1 - w ^ 2) ^ 3| * √(π / (a ^ 2 + (a * w / √(1 - w ^ 2)) ^ 2)) ^ 3 = 2 * π / a ^ 2
  · intro w h
    --> w : ℝ;  h : w ∈ Set.Ioo 0 1
    obtain ⟨v,hv,hw,e,_,f⟩:=z w h
    --> v : ℝ;  hv : 0 < v;  hw : 0 < w;  e : √(1 - w ^ 2) = v;  left✝ : v ^ 2 = 1 - w ^ 2
    --> f : a ^ 2 + (a * w / v) ^ 2 = (a / v) ^ 2
    refine ⟨by positivity,by positivity,?_,?_⟩ <;> simp only [e,f]
    --> ⊢ w ^ 2 = (a * w / v) ^ 2 / (a / v) ^ 2
    · field_simp
    --> ⊢ 2 / √π * |a / v ^ 3| * √(π / (a / v) ^ 2) ^ 3 = 2 * π / a ^ 2
    rw [sqrt_div pi_pos.le,sqrt_sq (by positivity),abs_of_pos (by positivity)]; field_simp; /-> ⊢ √π ^ 2 = π -/ exact sq_sqrt pi_pos.le
  --> ⊢ ∀ (x : Space), 0 < ‖x - C‖ → 1 / ‖x - C‖ ≠ 0 ∧ ∫ (w : ℝ) in Set.Ioo 0 1, 2 / √π * |a / √(1 - w ^ 2) ^ 3| * rexp (-(a * w / √(1 - w ^ 2)) ^ 2 * ‖x - C‖ ^ 2) = 1 / ‖x - C‖
  intro x hx
  --> x : Space;  hx : 0 < ‖x - C‖
  refine ⟨by positivity,?_⟩
  --> ⊢ ∫ (w : ℝ) in Set.Ioo 0 1, 2 / √π * |a / √(1 - w ^ 2) ^ 3| * rexp (-(a * w / √(1 - w ^ 2)) ^ 2 * ‖x - C‖ ^ 2) = 1 / ‖x - C‖
  rw [coulomb_eq_integral hx.le]; simp only [mul_assoc,integral_const_mul]; congr 1
  --> ⊢ ∫ (a_1 : ℝ) in Set.Ioo 0 1, |a / √(1 - a_1 ^ 2) ^ 3| * rexp (-(a * a_1 / √(1 - a_1 ^ 2)) ^ 2 * ‖x - C‖ ^ 2) = ∫ (t : ℝ) in Set.Ioi 0, rexp (-t ^ 2 * ‖x - C‖ ^ 2)
  refine sub1 (fun w=>a*w/√(1-w^2)) _ (fun t=>t/√(a^2+t^2)) (fun t=>exp (-t^2*‖x-C‖^2)) (fun w h=>?_) fun t ht=>?_
  --> w : ℝ;  h : w ∈ Set.Ioo 0 1
  --> ⊢ HasDerivAt (fun w => a * w / √(1 - w ^ 2)) (a / √(1 - w ^ 2) ^ 3) w ∧ 0 < a * w / √(1 - w ^ 2) ∧ a * w / √(1 - w ^ 2) / √(a ^ 2 + (a * w / √(1 - w ^ 2)) ^ 2) = w
  · obtain ⟨v,hv,hw,e,g,f⟩:=z w h
    --> v : ℝ;  hv : 0 < v;  hw : 0 < w;  e : √(1 - w ^ 2) = v;  g : v ^ 2 = 1 - w ^ 2
    --> f : a ^ 2 + (a * w / v) ^ 2 = (a / v) ^ 2
    refine ⟨(((hasDerivAt_id' w).const_mul a).div (((hasDerivAt_pow 2 w).const_sub 1).sqrt (by rw [←g]; positivity)) (by rw [e]; positivity)).congr_deriv ?_,?_,?_⟩ <;> simp only [e,f]
    --> ⊢ (a * 1 * v - a * w * (-(↑2 * w ^ (2 - 1)) / (2 * v))) / v ^ 2 = a / v ^ 3
    · norm_num; field_simp; /-> ⊢ v ^ 2 - -w ^ 2 = 1 -/ linarith
    --> ⊢ 0 < a * w / v
    · positivity
    --> ⊢ a * w / v / √((a / v) ^ 2) = w
    rw [sqrt_sq (by positivity)]; /-> ⊢ a * w / v / (a / v) = w -/ field_simp
  --> t : ℝ;  ht : 0 < t
  --> ⊢ t / √(a ^ 2 + t ^ 2) ∈ Set.Ioo 0 1 ∧ a * (t / √(a ^ 2 + t ^ 2)) / √(1 - (t / √(a ^ 2 + t ^ 2)) ^ 2) = t
  · refine ⟨⟨by positivity,(div_lt_one (by positivity)).2 (lt_sqrt_of_sq_lt (by linarith))⟩,?_⟩
    --> ⊢ a * (t / √(a ^ 2 + t ^ 2)) / √(1 - (t / √(a ^ 2 + t ^ 2)) ^ 2) = t
    have :1-(t/√(a^2+t^2))^2=(a/√(a^2+t^2))^2 := by
      rw [div_pow,div_pow,sq_sqrt (by positivity)]; field_simp; /-> ⊢ a ^ 2 + t ^ 2 - t ^ 2 = a ^ 2 -/ ring
    simp only [this]; rw [sqrt_sq (by positivity)]; /-> ⊢ a * (t / √(a ^ 2 + t ^ 2)) / (a / √(a ^ 2 + t ^ 2)) = t -/ field_simp
lemma mo2 {p} (hp:0<p) (A P C l): ∫ x,(1/‖x-C‖)^2*mo p A P l x=S3 p A P C l fun n=>2*p*√(π/p)^3*exp (-(p*‖C-P‖^2))*∑ k∈range (n+1),(n.choose k:ℝ)*(-1)^k*boys k (-(p*‖C-P‖^2)) := by
  have z (w:ℝ): p+(p/w^2-p)=p/w^2 := by ring
  have y (w) (h:w∈Set.Ioo (0:ℝ) 1):0<p/w^2-p := by
    rw [sub_pos,lt_div_iff₀ (pow_pos h.1 2)]; /-> ⊢ p * w ^ 2 < p -/ exact mul_lt_of_lt_one_right hp (by nlinarith [h.1,h.2])
  rw [mix hp A P C l _ (by simpa using Weight.inv_norm_sq (Onto.id.sub_const C)) (fun w=>|-(2*p/w^3)|) (fun w=>p/w^2-p) (1-·^2) id (by fun_prop) (by fun_prop) (by fun_prop) (2*p*√(π/p)^3)]
  --> ⊢ (S3 p A P C l fun n => 2 * p * √(π / p) ^ 3 * ∫ (w : ℝ) in 0..1, rexp (-(p * (1 - w ^ 2)) * ‖C - P‖ ^ 2) * (1 - w ^ 2) ^ n) = …
  · congr 1; ext n; rw [mul_assoc _ (exp _)]; congr 1
    --> n : ℕ  ⊢ … = rexp (-(p * ‖C - P‖ ^ 2)) * …
    simp only [boys,mul_sum,←intervalIntegral.integral_const_mul]
    --> ⊢ … = ∑ x ∈ range (n + 1), ∫ (x_1 : ℝ) in 0..1, rexp (-(p * ‖C - P‖ ^ 2)) * (↑(n.choose x) * (-1) ^ x * (x_1 ^ (2 * x) * rexp (- -(p * ‖C - P‖ ^ 2) * x_1 ^ 2)))
    rw [←intervalIntegral.integral_finsetSum fun _ _=>Continuous.intervalIntegrable (by fun_prop) 0 1]
    --> ⊢ … = ∫ (x : ℝ) in 0..1, ∑ i ∈ range (n + 1), rexp (-(p * ‖C - P‖ ^ 2)) * (↑(n.choose i) * (-1) ^ i * (x ^ (2 * i) * rexp (- -(p * ‖C - P‖ ^ 2) * x ^ 2)))
    congr 1; ext w
    --> w : ℝ
    --> ⊢ … = ∑ i ∈ range (n + 1), rexp (-(p * ‖C - P‖ ^ 2)) * (↑(n.choose i) * (-1) ^ i * (w ^ (2 * i) * rexp (- -(p * ‖C - P‖ ^ 2) * w ^ 2)))
    rw [show -(p*(1-w^2))*‖C-P‖^2= -(p*‖C-P‖^2)+ - -(p*‖C-P‖^2)*w^2 by ring,exp_add,sub_eq_neg_add 1,add_pow,mul_sum]
    --> ⊢ ∑ i ∈ range (n + 1), rexp (-(p * ‖C - P‖ ^ 2)) * rexp (- -(p * ‖C - P‖ ^ 2) * w ^ 2) * ((-w ^ 2) ^ i * 1 ^ (n - i) * ↑(n.choose i)) = …
    exact sum_congr rfl fun k _=>by rw [neg_pow]; /-> k : ℕ;  x✝ : k ∈ range (n + 1)  ⊢ … * ((-1) ^ k * (w ^ 2) ^ k * 1 ^ (n - k) * ↑(n.choose k)) = rexp (-(p * ‖C - P‖ ^ 2)) * (↑(n.choose k) * (-1) ^ k * (w ^ (2 * k) * rexp (- -(p * ‖C - P‖ ^ 2) * w ^ 2))) -/ ring
  --> ⊢ ∀ w ∈ Set.Ioo 0 1, 0 ≤ |(-(2 * p / w ^ 3))| ∧ 0 ≤ p / w ^ 2 - p ∧ 1 - w ^ 2 = (p / w ^ 2 - p) / (p + (p / w ^ 2 - p)) ∧ |(-(2 * p / w ^ 3))| * √(π / (p + (p / w ^ 2 - p))) ^ 3 = 2 * p * √(π / p) ^ 3
  · intro w h
    --> w : ℝ;  h : w ∈ Set.Ioo 0 1
    have hw:=h.1
    --> hw : 0 < w
    refine ⟨abs_nonneg _,(y w h).le,?_,?_⟩ <;> simp only [z]
    --> ⊢ 1 - w ^ 2 = (p / w ^ 2 - p) / (p / w ^ 2)
    · field_simp
    --> ⊢ |(-(2 * p / w ^ 3))| * √(π / (p / w ^ 2)) ^ 3 = 2 * p * √(π / p) ^ 3
    rw [abs_neg,abs_of_pos (by positivity),←div_mul,sqrt_mul (by positivity),sqrt_sq hw.le]; /-> ⊢ 2 * p / w ^ 3 * (√(π / p) * w) ^ 3 = 2 * p * √(π / p) ^ 3 -/ field_simp
  --> ⊢ ∀ (x : Space), 0 < ‖x - C‖ → (1 / ‖x - C‖) ^ 2 ≠ 0 ∧ ∫ (w : ℝ) in Set.Ioo 0 1, |(-(2 * p / w ^ 3))| * rexp (-(p / w ^ 2 - p) * ‖x - C‖ ^ 2) = (1 / ‖x - C‖) ^ 2
  intro x hx
  --> x : Space;  hx : 0 < ‖x - C‖
  refine ⟨by positivity,(sub1 (fun w=>p/w^2-p) _ (fun t=>√(p/(p+t))) (fun t=>exp (-t*‖x-C‖^2)) (fun w h=>?_) fun t ht=>?_).trans ?_⟩
  --> w : ℝ;  h : w ∈ Set.Ioo 0 1
  --> ⊢ HasDerivAt (fun w => p / w ^ 2 - p) (-(2 * p / w ^ 3)) w ∧ 0 < p / w ^ 2 - p ∧ √(p / (p + (p / w ^ 2 - p))) = w
  · have hw:=h.1
    --> hw : 0 < w
    refine ⟨(((hasDerivAt_const w p).div (hasDerivAt_pow 2 w) (by positivity)).sub_const p).congr_deriv (by norm_num; field_simp),y w h,?_⟩
    --> ⊢ √(p / (p + (p / w ^ 2 - p))) = w
    simp only [z]; /-> ⊢ √(p / (p / w ^ 2)) = w -/ rw [div_div_cancel₀ hp.ne',sqrt_sq hw.le]
  --> t : ℝ;  ht : 0 < t  ⊢ √(p / (p + t)) ∈ Set.Ioo 0 1 ∧ p / √(p / (p + t)) ^ 2 - p = t
  · refine ⟨⟨by positivity,(sqrt_lt' one_pos).2 (by rw [one_pow,div_lt_one] <;> linarith)⟩,?_⟩
    --> ⊢ p / √(p / (p + t)) ^ 2 - p = t
    rw [sq_sqrt (by positivity)]; field_simp; /-> ⊢ p + t - p = t -/ ring
  --> ⊢ ∫ (t : ℝ) in Set.Ioi 0, rexp (-t * ‖x - C‖ ^ 2) = (1 / ‖x - C‖) ^ 2
  · simpa [mul_comm] using integral_exp_mul_Ioi (a:=-‖x-C‖^2) (by nlinarith) 0
def Xn (a:ℕ):Space := !₂[XX a 0,XX a 1,XX a 2]
lemma Xk (a) (k:Fin 3): Xn a k=XX a k := by fin_cases k <;> rfl
lemma bino (x A B:ℝ) {i n:ℕ} (h:i<n): (x-B)^i=∑ m∈range n,(i.choose m:ℝ)*(A-B)^(i-m)*(x-A)^m := by
  rw [←sum_subset (range_mono (show i+1≤n from h)) fun m _ hm=>by simp [Nat.choose_eq_zero_of_lt (show i < m by simpa using hm)],show x-B=x-A+(A-B) by ring,add_pow]
  --> ⊢ ∑ m ∈ range (i + 1), (x - A) ^ m * (A - B) ^ (i - m) * ↑(i.choose m) = ∑ x_1 ∈ range (i + 1), ↑(i.choose x_1) * (A - B) ^ (i - x_1) * (x - A) ^ x_1
  exact sum_congr rfl fun _ _ => by ring
def Vt (x:Space):ℝ := -∑ a∈range 5,1/‖x-Xn a‖
lemma wVt: Weight Vt := by unfold Vt; /-> ⊢ Weight fun x => -∑ a ∈ range 5, 1 / ‖x - Xn a‖ -/ fun_prop
end W
end
end

-- Module B
def B.Facts : Prop :=
  (∀ «i» : ℕ, «i» < (Numerics.«nb») → ((0 : ℝ) < (Numerics.«al» «i»))) ∧
  True
section
noncomputable section
namespace W
open QM Numerics Finset Real
def TS (L:ℕ) (f:ℕ→ℕ→ℝ) := ∑ i∈range L,∑ j∈range (L-i),f i j
lemma Tc {L f g} (h:∀ i j,i+j<L→ f i j=g i j): TS L f=TS L g := sum_congr rfl fun i a=>sum_congr rfl fun j b=>h i j (by simp at a b; /-> a : i < L;  b : j < L - i  ⊢ i + j < L -/ omega)
lemma Tm (L f) (c:ℝ): TS L f*c=TS L fun i j=>f i j*c := by simp only [TS,sum_mul]
lemma mT (L f) (c:ℝ): c*TS L f=TS L fun i j=>c*f i j := by simp only [TS,mul_sum]
lemma Ta (L) (f g:ℕ→ℕ→ℝ): TS L (fun i j=>f i j+g i j)=TS L f+TS L g := by simp only [TS,sum_add_distrib]
lemma Tk (L M) (c e:ℕ→ℕ→ℝ) (k:ℕ→ℕ→ℕ→ℕ→ℝ): TS M (fun m n=>TS L (fun i j=>c i j*k i j m n)*e m n)=TS L fun i j=>c i j*TS M fun m n=>k i j m n*e m n := by
  simp only [Tm,mT,mul_assoc]
  --> ⊢ (TS M fun m n => TS L fun i j => c i j * (k i j m n * e m n)) = TS L fun i j => TS M fun i_1 j_1 => c i j * (k i j i_1 j_1 * e i_1 j_1)
  have this (L f): TS L f=∑ p∈(range L).sigma fun i=>range (L-i),f p.1 p.2 := sum_sigma' _ _ _
  simp only [this]; /-> ⊢ ∑ p ∈ (range M).sigma fun i => range (M - i), ∑ p_1 ∈ (range L).sigma fun i => range (L - i), c p_1.fst p_1.snd * (k p_1.fst p_1.snd p.fst p.snd * e p.fst p.snd) = ∑ p ∈ (range L).sigma fun i => range (L - i), ∑ p_1 ∈ (range M).sigma fun i => range (M - i), c p.fst p.snd * (k p.fst p.snd p_1.fst p_1.snd * e p_1.fst p_1.snd) -/ exact sum_comm
lemma Td {L i j} (h:i+j<L) (e:ℕ→ℕ→ℝ): TS L (fun m n=>dlt i j m n*e m n)=e i j := by
  simp [TS,dlt,ite_and,show i<L by omega,show j<L-i by omega]
lemma Ti {L} {f:ℕ→ℕ→ Space→ℝ} (h:∀ i j,Integrable (f i j)): Integrable fun x=>TS L fun i j=>f i j x :=
  integrable_finsetSum _ fun _ _=>integrable_finsetSum _ fun _ _=>h _ _
lemma TI {L} {f:ℕ→ℕ→ Space→ℝ} (h:∀ i j,Integrable (f i j)) (c:ℕ→ℕ→ℝ): ∫ x,TS L (fun i j=>c i j*f i j x)=TS L fun i j=>c i j*∫ x,f i j x := by
  unfold TS; simp only [←integral_const_mul]
  --> ⊢ ∫ (x : Space), ∑ x_1 ∈ range L, ∑ x_2 ∈ range (L - x_1), c x_1 x_2 * f x_1 x_2 x = ∑ x ∈ range L, ∑ x_1 ∈ range (L - x), ∫ (a : Space), c x x_1 * f x x_1 a
  rw [integral_finsetSum _ fun _ _=>integrable_finsetSum _ fun _ _=>(h _ _).const_mul _]
  --> ⊢ ∑ i ∈ range L, ∫ (a : Space), ∑ i_1 ∈ range (L - i), c i i_1 * f i i_1 a ∂volume = …
  exact sum_congr rfl fun _ _=>integral_finsetSum _ fun _ _=>(h _ _).const_mul _
def mn (a:ℕ) (x:Space) (i j:ℕ) := (x 0-XX a 0)^i*(x 1-XX a 1)^j
def bk (c b:ℕ) (x:Space) := TS (sz c b) (fun i j=>cf c b i j*mn (ce b) x i j)*exp (-al b*‖x-Xn (ce b)‖^2)
lemma shift (a c b x): TS (sz c b) (fun i j=>sh a c b i j*mn a x i j)=TS (sz c b) (fun i j=>cf c b i j*mn (ce b) x i j) := by
  by_cases h:a=ce b
  --> h : a = ce b
  · exact Tc fun i j k=>by simp [sh,h,k]
  --> h : ¬a = ce b
  refine (Tc fun i j k=>by rw [sh,if_pos k,if_neg h]; rfl).trans ((Tk (sz c b) _ (cf c b) (mn a x) fun i j m n=>bn a (ce b) 0 i m*bn a (ce b) 1 j n).trans (Tc fun i j k=>?_))
  --> i j : ℕ;  k : i + j < sz c b
  --> ⊢ (cf c b i j * TS (sz c b) fun m n => bn a (ce b) 0 i m * bn a (ce b) 1 j n * mn a x m n) = cf c b i j * mn (ce b) x i j
  congr 1
  --> ⊢ (TS (sz c b) fun m n => bn a (ce b) 0 i m * bn a (ce b) 1 j n * mn a x m n) = mn (ce b) x i j
  rw [mn,bino _ (XX a 0) _ (show i<sz c b by omega),sum_mul]
  --> ⊢ … = ∑ i_1 ∈ range (sz c b), ↑(i.choose i_1) * (XX a 0 - XX (ce b) 0) ^ (i - i_1) * (x.ofLp 0 - XX a 0) ^ i_1 * (x.ofLp 1 - XX (ce b) 1) ^ j
  refine sum_congr rfl fun m _=>?_
  --> m : ℕ;  x✝ : m ∈ range (sz c b)
  --> ⊢ ∑ j_1 ∈ range (sz c b - m), (fun m n => …) m j_1 = ↑(i.choose m) * (XX a 0 - XX (ce b) 0) ^ (i - m) * (x.ofLp 0 - XX a 0) ^ m * (x.ofLp 1 - XX (ce b) 1) ^ j
  by_cases l:i < m
  --> l : i < m
  · simp [bn,Nat.choose_eq_zero_of_lt l]
  --> l : ¬i < m
  rw [bino (x 1) (XX a 1) _ (show j<sz c b-m by omega),mul_sum]
  --> ⊢ … = ∑ i_1 ∈ range (sz c b - m), … * (↑(j.choose i_1) * (XX a 1 - XX (ce b) 1) ^ (j - i_1) * (x.ofLp 1 - XX a 1) ^ i_1)
  exact sum_congr rfl fun _ _=>by simp only [bn,mn]; /-> x✝ : x✝¹ ∈ range (sz c b - m)  ⊢ … * (↑(j.choose x✝¹) * (XX a 1 - XX (ce b) 1) ^ (j - x✝¹)) * ((x.ofLp 0 - XX a 0) ^ m * (x.ofLp 1 - XX a 1) ^ x✝¹) = ↑(i.choose m) * (XX a 0 - XX (ce b) 0) ^ (i - m) * (x.ofLp 0 - XX a 0) ^ m * (↑(j.choose x✝¹) * (XX a 1 - XX (ce b) 1) ^ (j - x✝¹) * (x.ofLp 1 - XX a 1) ^ x✝¹) -/ ring
def gt (b z:ℕ) (x:Space) (i j:ℕ) := gto (al b) (Xn (ce b)) ![i,j,z] x
lemma X2 (a): XX a 2=0 := by simp [XX]
lemma bke (c b x): bk c b x=TS (sz c b) fun i j=>cf c b i j*gt b 0 x i j := by
  rw [bk,Tm]; /-> ⊢ (TS (sz c b) fun i j => cf c b i j * mn (ce b) x i j * rexp (-al b * ‖x - Xn (ce b)‖ ^ 2)) = … -/ exact Tc fun i j _=>by simp [gt,gto,mn,Fin.prod_univ_three,Xk,mul_assoc]
lemma tbk {b} (h:0<al b) (c): Trial (bk c b) := by
  rw [funext (bke c b)]; unfold TS gt; /-> ⊢ Trial fun x => ∑ i ∈ range (sz c b), ∑ j ∈ range (sz c b - i), (fun i j => cf c b i j * gto (al b) (Xn (ce b)) ![i, j, 0] x) i j -/ fun_prop (disch:=assumption)
def wt (w a z:ℕ) (x:Space) := (1/‖x-Xn a‖)^w*x 2^z
def Go (w z:ℕ) := w=0 ∨ (w=1 ∨ w=2) ∧ z=0
lemma ww2 {w z} (h:Go w z) (C:Space): Weight fun x=>(1/‖x-C‖)^w := by
  rcases h with rfl|⟨rfl|rfl,_⟩
  --> ⊢ Weight fun x => (1 / ‖x - C‖) ^ 0
  · simp only [pow_zero]; /-> ⊢ Weight fun x => 1 -/ fun_prop
  --> right✝ : z = 0  ⊢ Weight fun x => (1 / ‖x - C‖) ^ 1
  · simp only [pow_one]; /-> ⊢ Weight fun x => 1 / ‖x - C‖ -/ fun_prop
  --> right✝ : z = 0  ⊢ Weight fun x => (1 / ‖x - C‖) ^ 2
  simpa using Weight.inv_norm_sq (Onto.id.sub_const C)
def PC (I J:ℕ):Space := .toLp 2 fun k=>XX (ce I) k+al J*(XX (ce J) k-XX (ce I) k)/(al I+al J)
lemma DXe (a b k): DX a b k=XX a k-XX b k := by unfold DX; /-> ⊢ (if a = b then 0 else XX a k - XX b k) = XX a k - XX b k -/ split_ifs with h <;> simp [h]
def MM (w a z I J m n:ℕ) := ∫ x,(1/‖x-Xn a‖)^w*mo (al I+al J) (Xn (ce I)) (PC I J) ![m,n,z] x
def CV (M:ℕ→ℕ→ℝ) (c d I J:ℕ) := TS (sz c I) fun i j=>sh (ce I) c I i j*TS (sz d J) fun m n=>sh (ce I) d J m n*M (i+m) (j+n)
def EX (I J:ℕ) := exp (-(al I*al J/(al I+al J))*∑ k∈range 3,DX (ce J) (ce I) k^2)
lemma pair {w z I J} (g:Go w z) (p:0<al I+al J) (a c d): ∫ x,wt w a z x*(bk c I x*bk d J x)=EX I J*CV (MM w a z I J) c d I J := by
  have i (l):=((ww2 g (Xn a)).mul_rapid (tmo p (Xn (ce I)) (PC I J) l).rapid).integrable
  --> i : ∀ (l : Fin 3 → ℕ), Integrable (fun x => (1 / ‖x - Xn a‖) ^ w * mo (al I + al J) (Xn (ce I)) (PC I J) l x) volume
  unfold CV MM
  --> ⊢ … = EX I J * TS (sz c I) fun i j => sh (ce I) c I i j * TS (sz d J) fun m n => sh (ce I) d J m n * ∫ (x : Space), (1 / ‖x - Xn a‖) ^ w * mo (al I + al J) (Xn (ce I)) (PC I J) ![i + m, j + n, z] x
  conv_rhs => enter [2,2,s,t]; rw [←TI fun _ _=>i _]
  --> ⊢ … = EX I J * TS (sz c I) fun s t => sh (ce I) c I s t * ∫ (x : Space), TS (sz d J) fun i j => sh (ce I) d J i j * ((1 / ‖x - Xn a‖) ^ w * mo (al I + al J) (Xn (ce I)) (PC I J) ![s + i, t + j, z] x)
  rw [←TI fun _ _=>Ti fun _ _=>(i _).const_mul _,←integral_const_mul]
  --> ⊢ … = ∫ (a_1 : Space), EX I J * TS (sz c I) fun i j => sh (ce I) c I i j * TS (sz d J) fun i_1 j_1 => sh (ce I) d J i_1 j_1 * ((1 / ‖a_1 - Xn a‖) ^ w * mo (al I + al J) (Xn (ce I)) (PC I J) ![i + i_1, j + j_1, z] a_1)
  congr 1; ext x
  --> x : Space
  --> ⊢ wt w a z x * (bk c I x * bk d J x) = EX I J * TS (sz c I) fun i j => sh (ce I) c I i j * TS (sz d J) fun i_1 j_1 => sh (ce I) d J i_1 j_1 * ((1 / ‖x - Xn a‖) ^ w * mo (al I + al J) (Xn (ce I)) (PC I J) ![i + i_1, j + j_1, z] x)
  have e:exp (-al I*‖x-Xn (ce I)‖^2)*exp (-al J*‖x-Xn (ce J)‖^2)=EX I J*exp (-(al I+al J)*‖x-PC I J‖^2) := by
    simp only [ens,EX,sum_range,mul_sum,exp_sum,←prod_mul_distrib,Xk,DXe,PC]
    --> ⊢ ∏ x_1, rexp (-al I * (x.ofLp x_1 - XX (ce I) ↑x_1) ^ 2) * rexp (-al J * (x.ofLp x_1 - XX (ce J) ↑x_1) ^ 2) = ∏ x_1, rexp (-(al I * al J / (al I + al J)) * (XX (ce J) ↑x_1 - XX (ce I) ↑x_1) ^ 2) * rexp (-(al I + al J) * (x.ofLp x_1 - (XX (ce I) ↑x_1 + al J * (XX (ce J) ↑x_1 - XX (ce I) ↑x_1) / (al I + al J))) ^ 2)
    exact prod_congr rfl fun _ _=>gp1 p _ _ _
  rw [bk,bk,mul_mul_mul_comm,e,←shift (ce I) c I,←shift (ce I) d J]
  --> ⊢ wt w a z x * (((TS (sz c I) fun i j => sh (ce I) c I i j * mn (ce I) x i j) * TS (sz d J) fun i j => sh (ce I) d J i j * mn (ce I) x i j) * (EX I J * rexp (-(al I + al J) * ‖x - PC I J‖ ^ 2))) = …
  simp only [Tm]; simp only [mT,Tm]
  --> ⊢ (TS (sz c I) fun i j => TS (sz d J) fun i_1 j_1 => wt w a z x * (sh (ce I) c I i j * mn (ce I) x i j * (sh (ce I) d J i_1 j_1 * mn (ce I) x i_1 j_1) * …)) = TS (sz c I) fun i j => TS (sz d J) fun i_1 j_1 => EX I J * (sh (ce I) c I i j * (sh (ce I) d J i_1 j_1 * …))
  refine Tc fun _ _ _=>Tc fun _ _ _=>?_
  --> x✝³ : x✝⁵ + x✝⁴ < sz c I;  x✝ : x✝² + x✝¹ < sz d J
  --> ⊢ wt w a z x * (sh (ce I) c I x✝⁵ x✝⁴ * mn (ce I) x x✝⁵ x✝⁴ * (sh (ce I) d J x✝² x✝¹ * mn (ce I) x x✝² x✝¹) * …) = EX I J * (sh (ce I) c I x✝⁵ x✝⁴ * (sh (ce I) d J x✝² x✝¹ * ((1 / ‖x - Xn a‖) ^ w * mo (al I + al J) (Xn (ce I)) (PC I J) ![x✝⁵ + x✝², x✝⁴ + x✝¹, z] x)))
  simp [mo,wt,mn,Fin.prod_univ_three,Xk,X2]; ring
lemma pre {w z I J} (g:Go w z) (p:0<al I+al J) (a c d): pr w a z c d I J=(∫ x,wt w a z x*(bk c I x*bk d J x))+∫ x,wt w a z x*(bk d I x*bk c J x) := by
  have K (M:ℕ→ℕ→ℝ) (h:∀ m n,m+n<sz c I+sz d J-1→ M m n=MM w a z I J m n): EX I J*(if c=d then 2*CV M c d I J else CV M c d I J+CV M d c I J)=EX I J*(CV (MM w a z I J) c d I J+CV (MM w a z I J) d c I J) := by
    have e (s t) (k:sz s I+sz t J=sz c I+sz d J): CV M s t I J=CV (MM w a z I J) s t I J := Tc fun _ _ _=>congrArg _ (Tc fun _ _ _=>congrArg _ (h _ _ (by omega)))
    rw [e c d rfl,e d c (by unfold sz; /-> ⊢ ((if d < 7 then dg I else dg I + 2) + if c < 7 then dg J else dg J + 2) = (if c < 7 then dg I else dg I + 2) + if d < 7 then dg J else dg J + 2 -/ split_ifs <;> omega)]
    --> ⊢ (EX I J * if c = d then 2 * CV (MM w a z I J) c d I J else CV (MM w a z I J) c d I J + CV (MM w a z I J) d c I J) = …
    split_ifs with h
    --> h : c = d
    --> ⊢ EX I J * (2 * CV (MM w a z I J) c d I J) = EX I J * (CV (MM w a z I J) c d I J + CV (MM w a z I J) d c I J)
    · rw [h,two_mul]
    --> h : ¬c = d  ⊢ … = EX I J * (CV (MM w a z I J) c d I J + CV (MM w a z I J) d c I J)
    rfl
  rw [pair g p,pair g p,←mul_add]
  --> ⊢ pr w a z c d I J = EX I J * (CV (MM w a z I J) c d I J + CV (MM w a z I J) d c I J)
  unfold pr
  extract_lets -merge p' h L u v x e y ey top bo F N Q U T zz M
  --> p' h : ℝ;  L : ℕ;  u v : ℕ → ℝ;  x e y ey top : ℝ;  bo F : ℕ → ℝ;  N : ℕ → ℕ → ℝ;  Q U : ℕ → ℕ → ℕ → ℝ
  --> T : ℕ → ℕ → ℝ;  zz : ℝ;  M cv✝ : ℕ → ℕ → ℝ
  --> ⊢ (rexp (-(al I * al J / p') * ∑ k ∈ range 3, DX (ce J) (ce I) k ^ 2) * if c = d then 2 * cv✝ c d else cv✝ c d + cv✝ d c) = …
  refine K M fun m n l=>?_
  --> m n : ℕ;  l : m + n < sz c I + sz d J - 1  ⊢ M m n = MM w a z I J m n
  change m+n<L at l
  have hU (k m i): U k m i=UU (u k) (v k) h m i := Uf _ _ _ _ _
  have hu (k:Fin 3): PC I J k-Xn (ce I) k=u k := by simp [PC,Xk,u,DXe,p']
  have hv (k:Fin 3): Xn a k-PC I J k=v k := by simp [PC,Xk,u,v,DXe,p']; /-> ⊢ XX a ↑k - (XX (ce I) ↑k + al J * (XX (ce J) ↑k - XX (ce I) ↑k) / (al I + al J)) = XX a ↑k - XX (ce I) ↑k - al J * (XX (ce J) ↑k - XX (ce I) ↑k) / (al I + al J) -/ ring
  have u2:u 2=0 := by simp [u,DXe,X2]
  have hx:(al I+al J)*‖Xn a-PC I J‖^2=x := by simp only [EuclideanSpace.real_norm_sq_eq,PiLp.sub_apply,hv,x,sum_range,p']
  have hb (w0:w≠0) (n): bo n=boys n y := by
    simp only [bo,top,if_neg w0]; split_ifs with k
    --> k : 0 < w ∧ n < L ∧ (w = 1 ∨ n + 1 = L ∨ x < 22)
    --> ⊢ qm_boys_down n (L - 1 - n) y ey (boys (L - 1) y) = boys n y
    · exact boys_down (by omega) y
    --> k : ¬(0 < w ∧ n < L ∧ (w = 1 ∨ n + 1 = L ∨ x < 22))  ⊢ boys n y = boys n y
    rfl
  have hM (w0:w≠0): M m n=S3 (al I+al J) (Xn (ce I)) (PC I J) (Xn a) ![m,n,0] F := by
    simp only [M,if_pos l,if_neg w0,S3,hu,hv]
    --> ⊢ ∑ i ∈ range (m + 1), U 0 m i * T n i = ∑ x ∈ range (![m, n, 0] 0 + 1), UU (u ↑0) (v ↑0) (1 / (2 * (al I + al J))) (![m, n, 0] 0) x * ∑ x_1 ∈ range (![m, n, 0] 1 + 1), UU (u ↑1) (v ↑1) (1 / (2 * (al I + al J))) (![m, n, 0] 1) x_1 * ∑ x_2 ∈ range (![m, n, 0] 2 + 1), UU (u ↑2) (v ↑2) (1 / (2 * (al I + al J))) (![m, n, 0] 2) x_2 * F (x + x_1 + x_2)
    refine sum_congr rfl fun i hi=>?_
    --> i : ℕ;  hi : i ∈ range (![m, n, 0] 0 + 1)
    --> ⊢ U 0 m i * T n i = UU (u ↑0) (v ↑0) (1 / (2 * (al I + al J))) (![m, n, 0] 0) i * ∑ x ∈ range (![m, n, 0] 1 + 1), UU (u ↑1) (v ↑1) (1 / (2 * (al I + al J))) (![m, n, 0] 1) x * ∑ x_1 ∈ range (![m, n, 0] 2 + 1), UU (u ↑2) (v ↑2) (1 / (2 * (al I + al J))) (![m, n, 0] 2) x_1 * F (i + x + x_1)
    have :i+n<L := by simp at hi; /-> hi : i ≤ m -/ omega
    simp [T,this,hU,U0,h,p']
  rcases g with w0|⟨w0|w0,z0⟩
  --> w0 : w = 0
  · simp only [MM,w0,pow_zero,one_mul,mo0 p,hu,Fin.prod_univ_three,M,if_pos l,hU,zz,U0]
    --> ⊢ (if True then NN (u 0) h m * (NN (u 1) h n * (NN 0 h z * √(π / p') ^ 3)) else ∑ x ∈ range (m + 1), UU (u 0) (v 0) h m x * T n x) = √(π / (al I + al J)) * NN (u ↑0) (1 / (2 * (al I + al J))) (![m, n, z] 0) * (√(π / (al I + al J)) * NN (u ↑1) (1 / (2 * (al I + al J))) (![m, n, z] 1)) * (√(π / (al I + al J)) * NN (u ↑2) (1 / (2 * (al I + al J))) (![m, n, z] 2))
    simp [u2,h,p']; /-> ⊢ NN (u 0) ((al I + al J)⁻¹ * 2⁻¹) m * (NN (u 1) ((al I + al J)⁻¹ * 2⁻¹) n * (NN 0 ((al I + al J)⁻¹ * 2⁻¹) z * √(π / (al I + al J)) ^ 3)) = √(π / (al I + al J)) * NN (u 0) ((al I + al J)⁻¹ * 2⁻¹) m * (√(π / (al I + al J)) * NN (u 1) ((al I + al J)⁻¹ * 2⁻¹) n) * (√(π / (al I + al J)) * NN 0 ((al I + al J)⁻¹ * 2⁻¹) z) -/ ring
  --> z0 : z = 0;  w0 : w = 1
  · rw [hM (by omega)]; simp only [MM,w0,z0,pow_one,mo1 p,hx]
    --> ⊢ S3 (al I + al J) (Xn (ce I)) (PC I J) (Xn a) ![m, n, 0] F = S3 (al I + al J) (Xn (ce I)) (PC I J) (Xn a) ![m, n, 0] fun n => 2 * π / (al I + al J) * boys n x
    congr 1; ext n; /-> l : m + n✝ < L;  hM : w ≠ 0 → M m n✝ = S3 (al I + al J) (Xn (ce I)) (PC I J) (Xn a) ![m, n✝, 0] F  ⊢ F n = 2 * π / (al I + al J) * boys n x -/ simp [F,hb (by omega),w0,y,p']
  --> z0 : z = 0;  w0 : w = 2
  · rw [hM (by omega)]; simp only [MM,w0,z0,mo2 p,hx]
    --> ⊢ S3 (al I + al J) (Xn (ce I)) (PC I J) (Xn a) ![m, n, 0] F = S3 (al I + al J) (Xn (ce I)) (PC I J) (Xn a) ![m, n, 0] fun n => 2 * (al I + al J) * √(π / (al I + al J)) ^ 3 * rexp (-x) * ∑ x_1 ∈ range (n + 1), ↑(n.choose x_1) * (-1) ^ x_1 * boys x_1 (-x)
    congr 1; ext n; /-> l : m + n✝ < L;  hM : w ≠ 0 → M m n✝ = S3 (al I + al J) (Xn (ce I)) (PC I J) (Xn a) ![m, n✝, 0] F  ⊢ F n = 2 * (al I + al J) * √(π / (al I + al J)) ^ 3 * rexp (-x) * ∑ x_1 ∈ range (n + 1), ↑(n.choose x_1) * (-1) ^ x_1 * boys x_1 (-x) -/ simp [F,hb (by omega),w0,y,p',e]
def fn (c:ℕ) (x:Space) := ∑ b∈range nb,bk c b x
abbrev Pos := ∀ b∈range nb,0<al b
lemma tfn (H:Pos) (c): Trial (fn c) := by
  convert isSubspace_trial.sum (fun b h=>tbk (H b h) c) fun _=>1
  --> ⊢ fn c = ∑ a ∈ range nb, 1 • bk c a
  ext x; /-> x : Space  ⊢ fn c x = (∑ a ∈ range nb, 1 • bk c a) x -/ simp [fn]
lemma bile (H:Pos) {w z} (g:Go w z) (a c d): bil w a z c d=∫ x,wt w a z x*(fn c x*fn d x) := by
  have i (I J) (h:I∈range nb) (k:J∈range nb): Integrable fun x=>wt w a z x*(bk c I x*bk d J x) := by
    have:=tbk (H I h) c; have:=tbk (H J k) d
    --> this✝ : Trial (bk c I);  this : Trial (bk d J)
    simp only [wt,mul_assoc]
    --> ⊢ Integrable (fun x => (1 / ‖x - Xn a‖) ^ w * (x.ofLp 2 ^ z * (bk c I x * bk d J x))) volume
    exact ((ww2 g _).mul_rapid (by fun_prop)).integrable
  simp only [fn,sum_mul_sum]; simp only [mul_sum]
  --> ⊢ bil w a z c d = ∫ (x : Space), ∑ x_1 ∈ range nb, ∑ i ∈ range nb, wt w a z x * (bk c x_1 x * bk d i x)
  rw [integral_finsetSum _ fun I h=>integrable_finsetSum _ fun J k=>i I J h k,sum_congr rfl fun I h=>integral_finsetSum _ fun J k=>i I J h k]
  --> ⊢ bil w a z c d = ∑ I ∈ range nb, ∑ i ∈ range nb, ∫ (a_1 : Space), wt w a z a_1 * (bk c I a_1 * bk d i a_1) ∂volume
  have s (f:ℕ→ℕ→ℝ) (n): ∑ i∈range n,∑ j∈range n,f i j=∑ i∈range n,(∑ j∈range i,(f i j+f j i)+(f i i+f i i)/2) := by
    induction n with
    --> ⊢ ∑ i ∈ range 0, ∑ j ∈ range 0, f i j = ∑ i ∈ range 0, (∑ j ∈ range i, (f i j + f j i) + (f i i + f i i) / 2)
    | zero => simp
    --> ih : ∑ i ∈ range n, ∑ j ∈ range n, f i j = ∑ i ∈ range n, (∑ j ∈ range i, (f i j + f j i) + (f i i + f i i) / 2)
    --> ⊢ ∑ i ∈ range (n + 1), ∑ j ∈ range (n + 1), f i j = ∑ i ∈ range (n + 1), …
    | succ n ih => simp only [sum_range_succ,sum_add_distrib] at *; linarith
  rw [s]; refine sum_congr rfl fun I h=>?_
  --> I : ℕ;  h : I ∈ range nb
  --> ⊢ ∑ J ∈ range I, pr w a z c d I J + pr w a z c d I I / 2 = ∑ j ∈ range I, (∫ (a_1 : Space), wt w a z a_1 * (bk c I a_1 * bk d j a_1) ∂volume + ∫ (a_1 : Space), wt w a z a_1 * (bk c j a_1 * bk d I a_1) ∂volume) + (∫ (a_1 : Space), wt w a z a_1 * (bk c I a_1 * bk d I a_1) ∂volume + ∫ (a_1 : Space), wt w a z a_1 * (bk c I a_1 * bk d I a_1) ∂volume) / 2
  rw [pre g (add_pos (H I h) (H I h)),sum_congr rfl fun J (k:J∈range I)=>pre g (add_pos (H I h) (H J (by simp at h k ⊢; omega))) a c d]
  --> ⊢ ∑ J ∈ range I, ((∫ (x : Space), wt w a z x * (bk c I x * bk d J x)) + ∫ (x : Space), wt w a z x * (bk d I x * bk c J x)) + ((∫ (x : Space), wt w a z x * (bk c I x * bk d I x)) + ∫ (x : Space), wt w a z x * (bk d I x * bk c I x)) / 2 = …
  simp only [mul_comm (bk d _ _)]
lemma laps {s:Finset ℕ} {f:ℕ→ Space→ℝ} (h:∀ i∈s,ContDiff ℝ (⊤:ℕ∞) (f i)) (c:ℕ→ℝ) (x): lap (fun x=>∑ i∈s,c i*f i x) x=∑ i∈s,c i*lap (f i) x := by
  have a (f:ℕ→ Space→ℝ) (h:∀ i∈s,ContDiff ℝ (⊤:ℕ∞) (f i)) (v): pd v (fun x=>∑ i∈s,c i*f i x)=fun x=>∑ i∈s,c i*pd v (f i) x := by
    ext x; unfold pd
    --> ⊢ (fderiv ℝ (fun x => ∑ i ∈ s, c i * f i x) x) v = ∑ i ∈ s, c i * (fderiv ℝ (f i) x) v
    rw [(HasFDerivAt.fun_sum fun i hi=>(((h i hi).differentiable (by simp) x).hasFDerivAt.const_mul (c i))).fderiv]; /-> ⊢ (∑ i ∈ s, c i • fderiv ℝ (f i) x) v = ∑ i ∈ s, c i * (fderiv ℝ (f i) x) v -/ simp
  simp only [lap,a f h,mul_sum]; rw [sum_comm]
  --> ⊢ ∑ x_1, pd (unit x_1) (fun x => ∑ i ∈ s, c i * pd (unit x_1) (f i) x) x = ∑ y, ∑ x_1 ∈ s, c x_1 * pd (unit y) (pd (unit y) (f x_1)) x
  refine sum_congr rfl fun k _=>congrFun (a _ (fun i hi=>?_) _) x
  --> k : Fin 3;  x✝ : k ∈ univ;  i : ℕ;  hi : i ∈ s  ⊢ ContDiff ℝ (↑⊤) (pd (unit k) (f i))
  exact ((h i hi).fderiv_right (by simp)).clm_apply contDiff_const
lemma laps1 {s:Finset ℕ} {f:ℕ→ Space→ℝ} (h:∀ i∈s,ContDiff ℝ (⊤:ℕ∞) (f i)) (x): lap (fun x=>∑ i∈s,f i x) x=∑ i∈s,lap (f i) x := by
  simpa using laps h (fun _=>1) x
lemma sbk (c b): ContDiff ℝ (⊤:ℕ∞) (bk c b) := by
  rw [funext (bke c b)]; unfold TS gt; /-> ⊢ ContDiff ℝ ↑⊤ fun x => ∑ i ∈ range (sz c b), ∑ j ∈ range (sz c b - i), (fun i j => cf c b i j * gto (al b) (Xn (ce b)) ![i, j, 0] x) i j -/ fun_prop
lemma bk5 {c} (h:c<6) (b x): bk c b x=TS (dg b) fun i j=>cf0 c b i j*gt b 0 x i j := by
  have :sz c b=dg b := if_pos (by omega)
  rw [bke,←this]; /-> ⊢ (TS (sz c b) fun i j => cf c b i j * gt b 0 x i j) = TS (sz c b) fun i j => cf0 c b i j * gt b 0 x i j -/ exact Tc fun i j k=>by rw [cf,if_pos k,if_pos h]
lemma bk8 (b x): bk 8 b x=bk 7 b x-∑ a∈range 5,bk a b x := by
  have :bk 8 b x=bk 7 b x+TS (dg b+2) fun m n=>TS (dg b) (fun i j=>(-∑ a∈range 5,cf0 a b i j)*dlt i j m n)*gt b 0 x m n := by
    rw [bke,bke]; refine (Tc fun i j k=>?_).trans (Ta _ _ _)
    --> i j : ℕ;  k : i + j < sz 8 b
    --> ⊢ cf 8 b i j * gt b 0 x i j = cf 7 b i j * gt b 0 x i j + (TS (dg b) fun i_1 j_1 => (-∑ a ∈ range 5, cf0 a b i_1 j_1) * dlt i_1 j_1 i j) * gt b 0 x i j
    change _<dg b+2 at k
    --> k : i + j < dg b + 2
    rw [←add_mul]; congr 1; /-> ⊢ cf 8 b i j = cf 7 b i j + TS (dg b) fun i_1 j_1 => (-∑ a ∈ range 5, cf0 a b i_1 j_1) * dlt i_1 j_1 i j -/ simp [cf,sz,k,TS]
  rw [this,Tk,sub_eq_add_neg,sum_congr rfl fun a (h:a∈range 5)=>bk5 (by simp at h; omega) b x]
  --> ⊢ (bk 7 b x + TS (dg b) fun i j => (-∑ a ∈ range 5, cf0 a b i j) * TS (dg b + 2) fun m n => dlt i j m n * gt b 0 x m n) = bk 7 b x + -∑ a ∈ range 5, TS (dg b) fun i j => cf0 a b i j * gt b 0 x i j
  congr 1
  --> ⊢ (TS (dg b) …) = …
  rw [Tc fun i j k=>congrArg _ (Td (by omega) _)]
  --> ⊢ (TS (dg b) fun i j => (-∑ a ∈ range 5, cf0 a b i j) * gt b 0 x i j) = …
  simp only [TS,neg_mul,sum_mul,sum_neg_distrib,sum_comm (s:=range 5)]
lemma bk7 (b x): bk 7 b x+x 2^2*bk 6 b x= -1/2*lap (bk 5 b) x+(-EE)*bk 5 b x := by
  have a:lap (bk 5 b) x=TS (dg b) fun i j=>cf0 5 b i j*lap (gto (al b) (Xn (ce b)) ![i,j,0]) x := by
    rw [funext (bk5 (by omega) b)]; unfold TS gt
    --> ⊢ lap (fun x => ∑ i ∈ range (dg b), ∑ j ∈ range (dg b - i), (fun i j => cf0 5 b i j * gto (al b) (Xn (ce b)) ![i, j, 0] x) i j) x = ∑ i ∈ range (dg b), ∑ j ∈ range (dg b - i), (fun i j => …) i j
    rw [laps1 fun _ _=>by fun_prop]
    --> ⊢ ∑ i ∈ range (dg b), lap (fun x => …) x = …
    exact sum_congr rfl fun _ _=>laps (fun _ _=>by fun_prop) _ _
  have c:bk 7 b x=TS (dg b+2) fun m n=>cf7 b m n*gt b 0 x m n := (bke _ _ _).trans (Tc fun i j k=>by simp [cf,k])
  have t (L) (f:ℕ→ℕ→ℝ):∑ i∈range L,∑ j∈range (L-i),f i j=TS L f := rfl
  rw [a,c,bke,bk5 (c:=5) (by omega)]; simp only [cf7,t]
  rw [Tk,mT,mT,mT]; refine Eq.trans ?_ (Ta _ _ _); refine (Ta _ _ _).symm.trans (Tc fun i j k=>?_)
  --> i j : ℕ;  k : i + j < dg b
  --> ⊢ (cf0 5 b i j * TS (dg b + 2) fun m n => ((al b * (2 * ↑i + 2 * ↑j + 3) - EE) * dlt i j m n + -↑i * (↑i - 1) / 2 * dlt (i - 2) j m n + -↑j * (↑j - 1) / 2 * dlt i (j - 2) m n + -2 * al b ^ 2 * (dlt (i + 2) j m n + dlt i (j + 2) m n)) * gt b 0 x m n) + x.ofLp 2 ^ 2 * (cf 6 b i j * gt b 0 x i j) = -1 / 2 * (cf0 5 b i j * lap (gto (al b) (Xn (ce b)) ![i, j, 0]) x) + -EE * (cf0 5 b i j * gt b 0 x i j)
  simp only [add_mul _ _ (gt _ _ _ _ _),mul_assoc _ _ (gt _ _ _ _ _),Ta,←mT]
  simp (disch:=omega) only [Td]
  --> ⊢ cf0 5 b i j * ((al b * (2 * ↑i + 2 * ↑j + 3) - EE) * gt b 0 x i j + -↑i * (↑i - 1) / 2 * gt b 0 x (i - 2) j + -↑j * (↑j - 1) / 2 * gt b 0 x i (j - 2) + -2 * al b ^ 2 * (gt b 0 x (i + 2) j + gt b 0 x i (j + 2))) + … = …
  simp [cf,sz,k,lap_gto,Fin.sum_univ_three,gt,gto,Fin.prod_univ_three,Xk,X2]; ring
lemma fn8 (x): fn 8 x=fn 7 x-∑ a∈range 5,fn a x := by
  simp only [fn,bk8,sum_sub_distrib]; /-> ⊢ ∑ x_1 ∈ range nb, bk 7 x_1 x - ∑ x_1 ∈ range nb, ∑ a ∈ range 5, bk a x_1 x = ∑ x_1 ∈ range nb, bk 7 x_1 x - ∑ a ∈ range 5, ∑ b ∈ range nb, bk a b x -/ rw [sum_comm]
lemma fn7 (x): fn 7 x+x 2^2*fn 6 x= -1/2*lap (fn 5) x+(-EE)*fn 5 x := by
  unfold fn; rw [laps1 fun _ _=>sbk _ _]; /-> ⊢ ∑ b ∈ range nb, bk 7 b x + x.ofLp 2 ^ 2 * ∑ b ∈ range nb, bk 6 b x = -1 / 2 * ∑ i ∈ range nb, lap (bk 5 i) x + -EE * ∑ b ∈ range nb, bk 5 b x -/ simp only [mul_sum,←sum_add_distrib,bk7]
end W
end
end

-- Module G
def G.Facts : Prop :=
  ((0 : ℝ) < (Numerics.«kap»)) ∧
  ((0 : ℝ) < (Numerics.«eps»)) ∧
  ((0 : ℝ) < Numerics.«tau») ∧
  (∀ «i» : ℕ, «i» < (385 : ℕ) → (∀ «s» : ℕ, «s» < (Numerics.«gl» «i») → (((0 : ℝ) < (Numerics.«ga» (Numerics.«gp» (Numerics.«gi» «i» «s») (0 : ℕ)))) ∧ (((Numerics.«ga» … (the rest restates the numerics in Lean)
section
noncomputable section
namespace W
open QM Numerics Finset Real
lemma hs {ι κ:Type} (s:Finset ι) (t:Finset κ) (M:ι→κ→ℝ) (G:ι→ι→ℝ) (w:κ→ℝ)
    (h:∀ c:ι→ℝ,∑ q∈t,(∑ i∈s,c i*M i q)^2≤∑ i∈s,c i*∑ j∈s,c j*G i j):
    2*∑ i∈s,∑ q∈t,w q*M i q^2≤∑ q∈t,w q^2+∑ i∈s,∑ j∈s,G i j^2 := by
  have a:=sum_le_sum fun r (_:r∈t)=>h (M · r)
  --> a : ∑ i ∈ t, ∑ q ∈ t, (∑ i_1 ∈ s, M i_1 i * M i_1 q) ^ 2 ≤ ∑ i ∈ t, ∑ i_1 ∈ s, M i_1 i * ∑ j ∈ s, M j i * G i_1 j
  have b:∑ r∈t,∑ q∈t,(∑ i∈s,M i r*M i q)^2=∑ i∈s,∑ j∈s,(∑ q∈t,M i q*M j q)^2 := by
    simp only [sq,sum_mul_sum]; simp only [sum_comm (s:=t) (t:=s)]
    --> ⊢ ∑ x ∈ s, ∑ y ∈ s, ∑ x_1 ∈ t, ∑ x_2 ∈ t, M x x_1 * M x x_2 * (M y x_1 * M y x_2) = ∑ x ∈ s, ∑ x_1 ∈ s, ∑ i ∈ t, ∑ j ∈ t, M x i * M x_1 i * (M x j * M x_1 j)
    iterate 4 refine sum_congr rfl fun _ _=>?_
    --> x✝⁷ : ι;  x✝⁶ : x✝⁷ ∈ s;  x✝⁵ : ι;  x✝⁴ : x✝⁵ ∈ s;  x✝³ : κ;  x✝² : x✝³ ∈ t;  x✝¹ : κ;  x✝ : x✝¹ ∈ t
    --> ⊢ M x✝⁷ x✝³ * M x✝⁷ x✝¹ * (M x✝⁵ x✝³ * M x✝⁵ x✝¹) = M x✝⁷ x✝³ * M x✝⁵ x✝³ * (M x✝⁷ x✝¹ * M x✝⁵ x✝¹)
    ring
  have c:∑ r∈t,∑ i∈s,M i r*∑ j∈s,M j r*G i j=∑ i∈s,∑ j∈s,(∑ q∈t,M i q*M j q)*G i j := by
    simp only [mul_sum,sum_mul,sum_comm (s:=t) (t:=s),mul_assoc]
  have d:=sum_le_sum fun i (_:i∈s)=>sum_le_sum fun j (_:j∈s)=>two_mul_le_add_sq (∑ q∈t,M i q*M j q) (G i j)
  --> d : ∑ i ∈ s, ∑ i_1 ∈ s, (2 * ∑ q ∈ t, M i q * M i_1 q) * G i i_1 ≤ ∑ i ∈ s, ∑ i_1 ∈ s, ((∑ q ∈ t, M i q * M i_1 q) ^ 2 + G i i_1 ^ 2)
  have e:=sum_le_sum fun r (hr:r∈t)=>single_le_sum (f:=fun q=>(∑ i∈s,M i r*M i q)^2) (fun _ _=>sq_nonneg _) hr
  --> e : ∑ i ∈ t, (∑ i_1 ∈ s, M i_1 i * M i_1 i) ^ 2 ≤ ∑ i ∈ t, ∑ x ∈ t, (∑ i_1 ∈ s, M i_1 i * M i_1 x) ^ 2
  have f:=sum_le_sum fun r (_:r∈t)=>two_mul_le_add_sq (w r) (∑ i∈s,M i r^2)
  --> f : ∑ i ∈ t, 2 * w i * ∑ i_1 ∈ s, M i_1 i ^ 2 ≤ ∑ i ∈ t, (w i ^ 2 + (∑ i_1 ∈ s, M i_1 i ^ 2) ^ 2)
  rw [sum_comm]
  --> ⊢ 2 * ∑ y ∈ t, ∑ x ∈ s, w y * M x y ^ 2 ≤ ∑ q ∈ t, w q ^ 2 + ∑ i ∈ s, ∑ j ∈ s, G i j ^ 2
  simp only [mul_assoc,←mul_sum,sum_add_distrib,←sq] at d e f ⊢
  --> d : 2 * ∑ i ∈ s, ∑ i_1 ∈ s, (∑ q ∈ t, M i q * M i_1 q) * G i i_1 ≤ ∑ x ∈ s, ∑ x_1 ∈ s, (∑ q ∈ t, M x q * M x_1 q) ^ 2 + ∑ x ∈ s, ∑ x_1 ∈ s, G x x_1 ^ 2
  --> e : ∑ x ∈ t, (∑ x_1 ∈ s, M x_1 x ^ 2) ^ 2 ≤ ∑ i ∈ t, ∑ x ∈ t, (∑ i_1 ∈ s, M i_1 i * M i_1 x) ^ 2
  --> f : 2 * ∑ i ∈ t, w i * ∑ i_1 ∈ s, M i_1 i ^ 2 ≤ ∑ x ∈ t, w x ^ 2 + ∑ x ∈ t, (∑ i ∈ s, M i x ^ 2) ^ 2
  --> ⊢ 2 * ∑ x ∈ t, w x * ∑ i ∈ s, M i x ^ 2 ≤ ∑ q ∈ t, w q ^ 2 + ∑ i ∈ s, ∑ j ∈ s, G i j ^ 2
  linarith
lemma ex2 {ι:Type} {K:(Space→ℝ)→(Space→ℝ)→ℝ} (h:IsForm Trial K) {s t:Finset ι} {u v:ι→ Space→ℝ} (a:∀ i∈s,Trial (u i)) (b:∀ i∈t,Trial (v i)) (c d:ι→ℝ):
    K (∑ i∈s,c i•u i) (∑ i∈t,d i•v i)=∑ i∈s,c i*∑ j∈t,d j*K (u i) (v j) := by
  rw [h.sum_left a (h.1.sum b d)]
  --> ⊢ ∑ a ∈ s, c a * K (u a) (∑ a ∈ t, d a • v a) = ∑ i ∈ s, c i * ∑ j ∈ t, d j * K (u i) (v j)
  exact sum_congr rfl fun i hi=>by rw [(h.linear _ (a i hi)).map_sum h.1 b]
def KK := form₁ fun _=>kap^2/2
def VV (C:Space) (f g:Space→ℝ) := ∫ x,1/‖x-C‖*(f x*g x)
lemma fK: IsForm Trial KK := (isL2Form_form₁ (by fun_prop)).1
lemma fV (C): IsForm Trial (VV C) := isForm_potential (by fun_prop)
lemma pK (f): 0≤KK f f := integral_nonneg fun x=>by simp only [←sq,Pi.zero_apply]; /-> ⊢ 0 ≤ ∑ x_1, pd (unit x_1) f x ^ 2 / 2 + kap ^ 2 / 2 * f x ^ 2 -/ positivity
lemma pV (C f): 0≤VV C f f := integral_nonneg fun x=>by simp only [←sq,Pi.zero_apply]; /-> ⊢ 0 ≤ 1 / ‖x - C‖ * f x ^ 2 -/ positivity
lemma toK {v f} (hv:Weight v) (hf:Trial f): form₁ v f f=KK f f-kap^2/2*(∫ x,f x^2)+∫ x,v x*(f x*f x) := by
  rw [KK,form₁_self hv hf,form₁_self (by fun_prop) hf,integral_const_mul]; simp only [←sq]; /-> ⊢ (∫ (x : Space), gradSq f x) / 2 + ∫ (x : Space), v x * f x ^ 2 = (((∫ (x : Space), gradSq f x) / 2 + kap ^ 2 / 2 * ∫ (a : Space), f a ^ 2) - kap ^ 2 / 2 * ∫ (a : Space), f a ^ 2) + ∫ (x : Space), v x * f x ^ 2 -/ ring
def ww (q:ℕ×ℤ×ℕ):ℝ := 1/(kap*(q.2.2+q.1+1))-1/(11*kap)
lemma stu (hk:0<kap) (C): ∃ L:ℕ×ℤ×ℕ→(Space→ℝ)→ℝ,(∀ q∈hydrogenShells 10,LinearOn Trial (L q)) ∧ ∀ f,Trial f→
    ∑ q∈hydrogenShells 10,L q f^2≤KK f f ∧ VV C f f-1/(11*kap)*KK f f≤∑ q∈hydrogenShells 10,ww q*L q f^2 := by
  let S:=fun q x=>sturmian kap q (x-C)
  have T:∀ q∈hydrogenShells 10,Trial (S q) := fun q h=>(trial_sturmian hk h).comp (Proper.id.sub_const C)
  have e (q f): ∫ x,sturmian kap q (x-C)/‖x-C‖*f x=VV C (S q) f := by unfold VV S; congr 1; ext x; /-> x : Space  ⊢ sturmian kap q (x - C) / ‖x - C‖ * f x = 1 / ‖x - C‖ * (sturmian kap q (x - C) * f x) -/ ring
  refine ⟨fun q f=>√(kap*(q.2.2+q.1+1))*VV C (S q) f,fun q h t f g a b=>by simp only [(fV C).linear _ (T q h) t f g a b]; ring,fun f hf=>?_⟩
  --> f : Space → ℝ;  hf : Trial f
  --> ⊢ ∑ q ∈ hydrogenShells 10, (fun q f => √(kap * (↑q.2.2 + ↑q.1 + 1)) * VV C (S q) f) q f ^ 2 ≤ KK f f ∧ VV C f f - 1 / (11 * kap) * KK f f ≤ ∑ q ∈ hydrogenShells 10, ww q * (fun q f => √(kap * (↑q.2.2 + ↑q.1 + 1)) * VV C (S q) f) q f ^ 2
  have a:=hf.le_form₁ (h:=fun φ h=>sturmian_shells hk C 10 h) (by fun_prop) (fun q h=>by have:=T q h; change Weight fun x=>S q x/‖x-C‖; generalize S q=g at this; /-> q : ℕ × ℤ × ℕ;  h : q ∈ hydrogenShells 10;  g : Space → ℝ;  this : Trial g  ⊢ Weight fun x => g x / ‖x - C‖ -/ fun_prop)
  --> a : (-(kap ^ 2 / 2) * ∫ (x : Space), f x ^ 2) - ∑ a ∈ hydrogenShells 10, kap * (↑10 - ↑a.1 - ↑a.2.2) * (∫ (x : Space), sturmian kap a (x - C) / ‖x - C‖ * f x) ^ 2 ≤ form₁ (fun x => -(kap * (↑10 + 1)) / ‖x - C‖) f f
  rw [toK (by fun_prop) hf] at a
  --> a : … ≤ (KK f f - kap ^ 2 / 2 * ∫ (x : Space), f x ^ 2) + ∫ (x : Space), -(kap * (↑10 + 1)) / ‖x - C‖ * (f x * f x)
  have z (c:ℝ): ∫ x,c/‖x-C‖*(f x*f x)=c*VV C f f := by rw [VV,←integral_const_mul]; congr 1; ext x; /-> x : Space  ⊢ c / ‖x - C‖ * (f x * f x) = c * (1 / ‖x - C‖ * (f x * f x)) -/ ring
  simp only [e,z] at a
  --> a : … - ∑ x ∈ hydrogenShells 10, kap * (↑10 - ↑x.1 - ↑x.2.2) * VV C (S x) f ^ 2 ≤ … + -(kap * (↑10 + 1)) * VV C f f
  have b:∑ q∈hydrogenShells 10,VV C (S q) f^2≤VV C f f := by
    have := pV C ((-1:ℝ)•(∑ q∈hydrogenShells 10,VV C (S q) f•S q)+f)
    --> this : 0 ≤ VV C (-1 • ∑ q ∈ hydrogenShells 10, VV C (S q) f • S q + f) (-1 • ∑ q ∈ hydrogenShells 10, VV C (S q) f • S q + f)
    rw [(fV C).square ((fV C).1.sum T _) hf,ex2 (fV C) T T,(fV C).sum_left T hf,sum_congr rfl (g:=fun q=>VV C (S q) f^2)] at this
    --> this : 0 ≤ (-1) ^ 2 * ∑ q ∈ hydrogenShells 10, VV C (S q) f ^ 2 + 2 * -1 * ∑ a ∈ hydrogenShells 10, VV C (S a) f * VV C (S a) f + VV C f f
    · simp only [←sq] at this; /-> this : 0 ≤ … + 2 * -1 * ∑ q ∈ hydrogenShells 10, VV C (S q) f ^ 2 + VV C f f -/ linarith
    --> this : 0 ≤ (-1) ^ 2 * ∑ i ∈ hydrogenShells 10, VV C (S i) f * ∑ j ∈ hydrogenShells 10, VV C (S j) f * VV C (S i) (S j) + 2 * -1 * ∑ a ∈ hydrogenShells 10, VV C (S a) f * VV C (S a) f + VV C f f
    --> ⊢ ∀ x ∈ hydrogenShells 10, VV C (S x) f * ∑ j ∈ hydrogenShells 10, VV C (S j) f * VV C (S x) (S j) = VV C (S x) f ^ 2
    intro p hp
    --> p : ℕ × ℤ × ℕ;  hp : p ∈ hydrogenShells 10
    --> ⊢ VV C (S p) f * ∑ j ∈ hydrogenShells 10, VV C (S j) f * VV C (S p) (S j) = VV C (S p) f ^ 2
    have o (q) (hq):VV C (S p) (S q)=_ := (e p (S q)).symm.trans ((integral_sub_right_eq_self (fun x=>sturmian kap p x/‖x‖*sturmian kap q x) C).trans (sturmian_orthonormal hk hp hq))
    --> o : ∀ q ∈ hydrogenShells 10, VV C (S p) (S q) = if p = q then 1 else 0
    rw [sum_congr rfl fun q hq=>congrArg _ (o q hq)]; /-> ⊢ (VV C (S p) f * ∑ q ∈ hydrogenShells 10, VV C (S q) f * if p = q then 1 else 0) = VV C (S p) f ^ 2 -/ simp [hp,sq]
  simp (disch:=positivity) only [mul_pow,sq_sqrt]
  --> ⊢ ∑ x ∈ hydrogenShells 10, kap * (↑x.2.2 + ↑x.1 + 1) * VV C (S x) f ^ 2 ≤ KK f f ∧ VV C f f - 1 / (11 * kap) * KK f f ≤ ∑ x ∈ hydrogenShells 10, ww x * (kap * (↑x.2.2 + ↑x.1 + 1) * VV C (S x) f ^ 2)
  generalize hydrogenShells 10=s at a b
  --> s : Finset (ℕ × ℤ × ℕ);  a : … - ∑ x ∈ s, … ≤ …;  b : ∑ q ∈ s, VV C (S q) f ^ 2 ≤ VV C f f
  --> ⊢ ∑ x ∈ s, … ≤ KK f f ∧ VV C f f - 1 / (11 * kap) * KK f f ≤ ∑ x ∈ s, …
  have c:∑ q∈s,kap*((10:ℕ)-q.1-q.2.2)*VV C (S q) f^2=11*kap*∑ q∈s,VV C (S q) f^2-∑ q∈s,kap*(q.2.2+q.1+1)*VV C (S q) f^2 := by
    rw [mul_sum,←sum_sub_distrib]; /-> ⊢ … = ∑ x ∈ s, (11 * kap * VV C (S x) f ^ 2 - kap * (↑x.2.2 + ↑x.1 + 1) * VV C (S x) f ^ 2) -/ exact sum_congr rfl fun _ _=>by push_cast; /-> x✝¹ : ℕ × ℤ × ℕ;  x✝ : x✝¹ ∈ s  ⊢ kap * (10 - ↑x✝¹.1 - ↑x✝¹.2.2) * VV C (S x✝¹) f ^ 2 = 11 * kap * VV C (S x✝¹) f ^ 2 - kap * (↑x✝¹.2.2 + ↑x✝¹.1 + 1) * VV C (S x✝¹) f ^ 2 -/ ring
  have d:∑ q∈s,kap*((10:ℕ)-q.1-q.2.2)*VV C (S q) f^2=11*kap*∑ q∈s,ww q*(kap*(q.2.2+q.1+1)*VV C (S q) f^2) := by
    rw [mul_sum]; /-> ⊢ … = ∑ i ∈ s, 11 * kap * (ww i * (kap * (↑i.2.2 + ↑i.1 + 1) * VV C (S i) f ^ 2)) -/ exact sum_congr rfl fun _ _=>by unfold ww; push_cast; field_simp; /-> x✝¹ : ℕ × ℤ × ℕ;  x✝ : x✝¹ ∈ s  ⊢ (10 - ↑x✝¹.1 - ↑x✝¹.2.2) * VV C (S x✝¹) f ^ 2 = VV C (S x✝¹) f ^ 2 * (11 - (↑x✝¹.2.2 + ↑x✝¹.1 + 1)) -/ ring
  push_cast at a c d
  --> a : … - ∑ x ∈ s, kap * (10 - ↑x.1 - ↑x.2.2) * VV C (S x) f ^ 2 ≤ … + -(kap * (10 + 1)) * VV C f f
  --> c : ∑ x ∈ s, kap * (10 - ↑x.1 - ↑x.2.2) * VV C (S x) f ^ 2 = …
  --> d : ∑ x ∈ s, kap * (10 - ↑x.1 - ↑x.2.2) * VV C (S x) f ^ 2 = …
  refine ⟨by nlinarith,le_of_mul_le_mul_left (a:=11*kap) ?_ (by positivity)⟩
  --> ⊢ 11 * kap * (VV C f f - 1 / (11 * kap) * KK f f) ≤ 11 * kap * …
  rw [mul_sub,←mul_assoc,mul_one_div_cancel (by positivity)]; /-> ⊢ 11 * kap * VV C f f - 1 * KK f f ≤ 11 * kap * ∑ x ∈ s, ww x * (kap * (↑x.2.2 + ↑x.1 + 1) * VV C (S x) f ^ 2) -/ linarith
lemma one (hk:0<kap) (he:0<eps) (C) (s:Finset ℕ) (g:ℕ→ Space→ℝ) (T:∀ i∈s,Trial (g i))
    (h:∑ q∈hydrogenShells 10,ww q^2+∑ i∈s,∑ j∈s,KK (g i) (g j)^2-2*∑ i∈s,(VV C (g i) (g i)-1/(11*kap)*KK (g i) (g i))≤eps^2) {f} (hf:Trial f):
    VV C f f≤(1/(11*kap)+eps)*KK f f+∑ i∈s,KK (g i) f^2 := by
  obtain ⟨L,l,H⟩:=stu hk C
  --> L : ℕ × ℤ × ℕ → (Space → ℝ) → ℝ;  l : ∀ q ∈ hydrogenShells 10, LinearOn Trial (L q)
  --> H : ∀ (f : Space → ℝ), Trial f → ∑ q ∈ hydrogenShells 10, L q f ^ 2 ≤ KK f f ∧ VV C f f - 1 / (11 * kap) * KK f f ≤ ∑ q ∈ hydrogenShells 10, ww q * L q f ^ 2
  generalize hydrogenShells 10=Q at *
  --> Q : Finset (ℕ × ℤ × ℕ);  h : ∑ q ∈ Q, ww q ^ 2 + … - … ≤ eps ^ 2;  l : ∀ q ∈ Q, LinearOn Trial (L q)
  --> H : ∀ (f : Space → ℝ), Trial f → ∑ q ∈ Q, L q f ^ 2 ≤ KK f f ∧ VV C f f - 1 / (11 * kap) * KK f f ≤ ∑ q ∈ Q, ww q * L q f ^ 2
  have key (t:ℝ): 2*t^2*(∑ q∈Q,ww q*L q f^2-∑ i∈s,KK (g i) f^2)≤eps^2+(t^2)^2*KK f f^2 := by
    let u:Option ℕ→ Space→ℝ:=fun o=>o.elim f g
    let r:Option ℕ→ℝ:=fun o=>o.elim t fun _=>1
    have U:∀ o∈insertNone s,Trial (u o) := by
      rintro (_|i) h; exact hf; /-> i : ℕ;  h : some i ∈ insertNone s  ⊢ Trial (u (some i)) -/ exact T i (by simpa using h)
    have a:=hs (insertNone s) Q (fun i q=>r i*L q (u i)) (fun i j=>r i*r j*KK (u i) (u j)) ww fun c=>by
      --> c : Option ℕ → ℝ
      --> ⊢ ∑ q ∈ Q, (∑ i ∈ insertNone s, c i * (r i * L q (u i))) ^ 2 ≤ ∑ i ∈ insertNone s, c i * ∑ j ∈ insertNone s, c j * (r i * r j * KK (u i) (u j))
      have:=(H _ (fK.1.sum U fun i=>c i*r i)).1
      --> this : ∑ q ∈ Q, L q (∑ a ∈ insertNone s, (c a * r a) • u a) ^ 2 ≤ KK (∑ a ∈ insertNone s, (c a * r a) • u a) (∑ a ∈ insertNone s, (c a * r a) • u a)
      rw [ex2 fK U U] at this
      --> this : … ≤ ∑ i ∈ insertNone s, c i * r i * ∑ j ∈ insertNone s, c j * r j * KK (u i) (u j)
      refine (le_of_eq ?_).trans (this.trans_eq ?_)
      --> ⊢ … = ∑ q ∈ Q, L q (∑ a ∈ insertNone s, (c a * r a) • u a) ^ 2
      · exact sum_congr rfl fun q hq=>by rw [(l q hq).map_sum fK.1 U]; /-> q : ℕ × ℤ × ℕ;  hq : q ∈ Q  ⊢ (∑ i ∈ insertNone s, c i * (r i * L q (u i))) ^ 2 = (∑ a ∈ insertNone s, c a * r a * L q (u a)) ^ 2 -/ simp only [mul_assoc]
      --> ⊢ ∑ i ∈ insertNone s, c i * r i * ∑ j ∈ insertNone s, c j * r j * KK (u i) (u j) = …
      simp only [mul_sum]; /-> ⊢ ∑ x ∈ insertNone s, ∑ i ∈ insertNone s, c x * r x * (c i * r i * KK (u x) (u i)) = ∑ x ∈ insertNone s, ∑ i ∈ insertNone s, c x * (c i * (r x * r i * KK (u x) (u i))) -/ exact sum_congr rfl fun _ _=>sum_congr rfl fun _ _=>by ring
    --> a : 2 * ∑ i ∈ insertNone s, ∑ q ∈ Q, ww q * (r i * L q (u i)) ^ 2 ≤ ∑ q ∈ Q, ww q ^ 2 + ∑ i ∈ insertNone s, ∑ j ∈ insertNone s, (r i * r j * KK (u i) (u j)) ^ 2
    simp only [sum_insertNone,u,r,Option.elim,one_mul,mul_one,mul_pow,sum_add_distrib,mul_left_comm (ww _) (t^2),←mul_sum] at a
    --> a : 2 * (t ^ 2 * ∑ i ∈ Q, ww i * L i f ^ 2 + ∑ x ∈ s, ∑ x_1 ∈ Q, ww x_1 * (1 ^ 2 * L x_1 (g x) ^ 2)) ≤ ∑ q ∈ Q, ww q ^ 2 + (t ^ 2 * t ^ 2 * KK f f ^ 2 + 1 ^ 2 * t ^ 2 * ∑ i ∈ s, KK (g i) f ^ 2 + (t ^ 2 * 1 ^ 2 * ∑ x ∈ s, KK f (g x) ^ 2 + 1 ^ 2 * 1 ^ 2 * ∑ i ∈ s, ∑ x ∈ s, KK (g i) (g x) ^ 2))
    have b:∑ i∈s,KK f (g i)^2=∑ i∈s,KK (g i) f^2 := sum_congr rfl fun i hi=>by rw [fK.symm _ _ hf (T i hi)]
    simp only [b,one_pow,one_mul] at a
    --> a : 2 * (t ^ 2 * ∑ i ∈ Q, ww i * L i f ^ 2 + ∑ x ∈ s, ∑ x_1 ∈ Q, ww x_1 * L x_1 (g x) ^ 2) ≤ ∑ q ∈ Q, ww q ^ 2 + (t ^ 2 * t ^ 2 * KK f f ^ 2 + t ^ 2 * ∑ i ∈ s, KK (g i) f ^ 2 + (t ^ 2 * 1 * ∑ i ∈ s, KK (g i) f ^ 2 + …))
    have c:=sum_le_sum fun i hi=>(H _ (T i hi)).2
    --> c : ∑ i ∈ s, (VV C (g i) (g i) - 1 / (11 * kap) * KK (g i) (g i)) ≤ ∑ i ∈ s, ∑ q ∈ Q, ww q * L q (g i) ^ 2
    linarith
  suffices ∑ q∈Q,ww q*L q f^2-∑ i∈s,KK (g i) f^2≤eps*KK f f by linarith [(H f hf).2]
  generalize ∑ q∈Q,ww q*L q f^2-∑ i∈s,KK (g i) f^2=D at key
  --> D : ℝ;  key : ∀ (t : ℝ), 2 * t ^ 2 * D ≤ eps ^ 2 + (t ^ 2) ^ 2 * KK f f ^ 2  ⊢ D ≤ eps * KK f f
  have p:=mul_nonneg he.le (pK f)
  --> p : 0 ≤ eps * KK f f
  by_contra! n
  --> n : eps * KK f f < D  ⊢ False
  have d:0<D := by linarith
  have k:=key √(eps^2/D)
  --> k : 2 * √(eps ^ 2 / D) ^ 2 * D ≤ eps ^ 2 + (√(eps ^ 2 / D) ^ 2) ^ 2 * KK f f ^ 2
  rw [sq_sqrt (by positivity)] at k
  --> k : 2 * (eps ^ 2 / D) * D ≤ eps ^ 2 + (eps ^ 2 / D) ^ 2 * KK f f ^ 2
  field_simp at k
  --> k : 2 * D ^ 2 ≤ D ^ 2 + eps ^ 2 * KK f f ^ 2
  nlinarith
lemma ove {a b:ℝ} (h:0<a+b) (A B i j): qm_overlap a A i b B j=ov a A i b B j := by
  rw [←Gaussian.line_overlap h]
  --> ⊢ ∫ (x : ℝ), Gaussian.line a A i x * Gaussian.line b B j x = ov a A i b B j
  have this (x): Gaussian.line a A i x*Gaussian.line b B j x=∑ m∈range (j+1),((j.choose m:ℝ)*(A-B)^(j-m)*exp (-(a*b/(a+b))*(B-A)^2))*((x-A)^(i+m)*exp (-(a+b)*(x-(A+b*(B-A)/(a+b)))^2)) := by
    unfold Gaussian.line
    --> ⊢ (x - A) ^ i * rexp (-a * (x - A) ^ 2) * ((x - B) ^ j * rexp (-b * (x - B) ^ 2)) = …
    rw [mul_mul_mul_comm,gp1 h,bino x A B j.lt_add_one,mul_sum,sum_mul]
    --> ⊢ ∑ i_1 ∈ range (j + 1), (x - A) ^ i * (↑(j.choose i_1) * (A - B) ^ (j - i_1) * (x - A) ^ i_1) * (… * …) = ∑ m ∈ range (j + 1), ↑(j.choose m) * (A - B) ^ (j - m) * rexp (-(a * b / (a + b)) * (B - A) ^ 2) * ((x - A) ^ (i + m) * rexp (-(a + b) * (x - (A + b * (B - A) / (a + b))) ^ 2))
    exact sum_congr rfl fun _ _=>by ring
  simp only [this]
  --> ⊢ ∫ (x : ℝ), ∑ m ∈ range (j + 1), ↑(j.choose m) * (A - B) ^ (j - m) * rexp (-(a * b / (a + b)) * (B - A) ^ 2) * ((x - A) ^ (i + m) * rexp (-(a + b) * (x - (A + b * (B - A) / (a + b))) ^ 2)) = ov a A i b B j
  rw [integral_finsetSum _ fun _ _=>(i1 h _ _ _).const_mul _]
  --> ⊢ ∑ i_1 ∈ range (j + 1), ∫ (a_1 : ℝ), ↑(j.choose i_1) * (A - B) ^ (j - i_1) * … * ((a_1 - A) ^ (i + i_1) * rexp (-(a + b) * (a_1 - (A + b * (B - A) / (a + b))) ^ 2)) = ov a A i b B j
  simp only [integral_const_mul,m1 h,ov,sum_mul,add_sub_cancel_left]
  --> ⊢ ∑ x ∈ range (j + 1), ↑(j.choose x) * (A - B) ^ (j - x) * … * (√(π / (a + b)) * NN (b * (B - A) / (a + b)) (1 / (2 * (a + b))) (i + x)) = ∑ i_1 ∈ range (j + 1), ↑(j.choose i_1) * (A - B) ^ (j - i_1) * NN (b * (B - A) / (a + b)) (1 / (2 * (a + b))) (i + i_1) * (rexp (-(a * b / (a + b)) * (B - A) ^ 2) * √(π / (a + b)))
  exact sum_congr rfl fun _ _=>by ring
def pm (a s:ℕ) := gto (ga (gp s 0)) (Xn a) fun k=>gn (gp s k)
def Ok (s:ℕ) := 0<ga (gp s 0) ∧ ga (gp s 1)=ga (gp s 0) ∧ ga (gp s 2)=ga (gp s 0)
lemma tpm {s} (h:Ok s) (a): Trial (pm a s) := tmo h.1 _ _ _
lemma pmK {s t} (h:Ok s) (k:Ok t) (a b): KK (pm a s) (pm b t)=gK a b (gp s 0) (gp s 1) (gp s 2) (gp t 0) (gp t 1) (gp t 2) := by
  have p:=add_pos h.1 k.1
  --> p : 0 < ga (gp s 0) + ga (gp t 0)
  rw [KK,form₁_eq (by fun_prop) (tpm h a) (tpm k b)]
  --> ⊢ ∑ k, (∫ (x : Space), pd (unit k) (pm a s) x * pd (unit k) (pm b t) x) / 2 + ∫ (x : Space), kap ^ 2 / 2 * (pm a s x * pm b t x) = …
  simp only [pm,integral_const_mul,gto_slopes p,gto_overlap p,Fin.sum_univ_three,Fin.prod_univ_three]
  have this (A B i j): qm_slopes (ga (gp s 0)) A i (ga (gp t 0)) B j=slo (ga (gp s 0)) A i (ga (gp t 0)) B j := by simp only [qm_slopes,slo,ove p]
  simp [this,ove p,gK,gT,gS,h.2,k.2,Xk]; ring
lemma pmV {s t} (h:Ok s) (k:Ok t) (a): VV (Xn a) (pm a s) (pm a t)=gW s t := by
  have this (x): pm a s x*pm a t x=mo (ga (gp s 0)+ga (gp t 0)) (Xn a) (Xn a) (fun k=>gn (gp s k)+gn (gp t k)) x := by
    simp only [pm,gto,mo,pow_add,prod_mul_distrib,neg_add,add_mul,exp_add]; /-> ⊢ (∏ x_1, (x.ofLp x_1 - (Xn a).ofLp x_1) ^ gn (gp s ↑x_1)) * rexp (-ga (gp s 0) * ‖x - Xn a‖ ^ 2) * ((∏ x_1, (x.ofLp x_1 - (Xn a).ofLp x_1) ^ gn (gp t ↑x_1)) * rexp (-ga (gp t 0) * ‖x - Xn a‖ ^ 2)) = ((∏ x_1, (x.ofLp x_1 - (Xn a).ofLp x_1) ^ gn (gp s ↑x_1)) * ∏ x_1, (x.ofLp x_1 - (Xn a).ofLp x_1) ^ gn (gp t ↑x_1)) * (rexp (-ga (gp s 0) * ‖x - Xn a‖ ^ 2) * rexp (-ga (gp t 0) * ‖x - Xn a‖ ^ 2)) -/ ring
  simp only [VV,this,mo1 (add_pos h.1 k.1)]
  --> ⊢ (S3 (ga (gp s 0) + ga (gp t 0)) (Xn a) (Xn a) (Xn a) (fun k => gn (gp s ↑k) + gn (gp t ↑k)) fun n => 2 * π / (ga (gp s 0) + ga (gp t 0)) * boys n ((ga (gp s 0) + ga (gp t 0)) * ‖Xn a - Xn a‖ ^ 2)) = gW s t
  simp [S3,gW,gU,gB,h.2,k.2]
def gf (a i:ℕ) := ∑ s∈range (gl i),gc i s•pm a (gi i s)
lemma gap (H:G.Facts): FewBelow Trial (form₁ Vt) (-(kap^2/2)) 1 := by
  obtain ⟨hk,he,ht,o,d,P,_⟩:=H
  --> hk : 0 < kap;  he : 0 < eps;  ht : 0 < tau
  --> o : ∀ i < 385, ∀ s < gl i, 0 < ga (gp (gi i s) 0) ∧ ga (gp (gi i s) 1) = ga (gp (gi i s) 0) ∧ ga (gp (gi i s) 2) = ga (gp (gi i s) 0)
  --> d : ∀ a < 5, ∑ l ∈ range 10, ∑ k ∈ range (2 * l + 1), ∑ j ∈ range (10 - l), (1 / (kap * (↑j + ↑l + 1)) - 1 / (11 * kap)) ^ 2 + ∑ i ∈ range 385, ∑ j ∈ range 385, GG a a i j ^ 2 - 2 * ∑ i ∈ range 385, (gV i - 1 / (11 * kap) * GG a a i i) ≤ eps ^ 2
  --> P : psd 1925 fun i j => (if i = j then tau else 0) - GG (i / 385) (j / 385) (i % 385) (j % 385) + gz i * gz j
  --> right✝ : True
  have O:∀ i∈range 385,∀ s∈range (gl i),Ok (gi i s) := by simpa only [Ok,mem_range,and_assoc] using o
  have T (a i) (h:i∈range 385): Trial (gf a i) := fK.1.sum (fun s k=>tpm (O i h s k) a) _
  have E {K} (F:IsForm Trial K) (a b i j) (hi) (hj) := ex2 F (fun s k=>tpm (O i hi s k) a) (fun s k=>tpm (O j hj s k) b) (gc i) (gc j)
  --> E : ∀ {K : (Space → ℝ) → (Space → ℝ) → ℝ}, IsForm Trial K → ∀ (a b i j : ℕ), i ∈ range 385 → j ∈ range 385 → K (∑ i_1 ∈ range (gl i), gc i i_1 • pm a (gi i i_1)) (∑ i ∈ range (gl j), gc j i • pm b (gi j i)) = ∑ i_1 ∈ range (gl i), gc i i_1 * ∑ j_1 ∈ range (gl j), gc j j_1 * K (pm a (gi i i_1)) (pm b (gi j j_1))
  have e0 (a b i j) (hi:i∈range 385) (hj:j∈range 385) (h:a≤b): KK (gf a i) (gf b j)=∑ s∈range (gl i),gc i s*gH a b j (gi i s) := by
    refine (E fK a b i j hi hj).trans (sum_congr rfl fun s k=>?_)
    --> s : ℕ;  k : s ∈ range (gl i)
    --> ⊢ gc i s * ∑ j_1 ∈ range (gl j), gc j j_1 * KK (pm a (gi i s)) (pm b (gi j j_1)) = gc i s * gH a b j (gi i s)
    rw [gH,if_pos h]; congr 1
    --> ⊢ … = ∑ t ∈ range (gl j), gc j t * gK a b (gp (gi i s) 0) (gp (gi i s) 1) (gp (gi i s) 2) (gp (gi j t) 0) (gp (gi j t) 1) (gp (gi j t) 2)
    exact sum_congr rfl fun t l=>by rw [pmK (O i hi s k) (O j hj t l)]
  have e (a b i j) (hi:i∈range 385) (hj:j∈range 385): KK (gf a i) (gf b j)=GG a b i j := by
    unfold GG; split_ifs with h
    --> h : a ≤ b  ⊢ KK (gf a i) (gf b j) = ∑ s ∈ range (gl i), gc i s * gH a b j (gi i s)
    · exact e0 a b i j hi hj h
    --> h : ¬a ≤ b  ⊢ KK (gf a i) (gf b j) = ∑ s ∈ range (gl j), gc j s * gH b a i (gi j s)
    rw [fK.symm _ _ (T a i hi) (T b j hj),e0 b a j i hj hi (by omega)]
  have v (a i) (hi:i∈range 385): VV (Xn a) (gf a i) (gf a i)=gV i :=
    (E (fV _) a a i i hi hi).trans (sum_congr rfl fun s k=>congrArg _ (sum_congr rfl fun t l=>by rw [pmV (O i hi s k) (O i hi t l)]))
  have M (i:ℕ): i%385∈range 385 := mem_range.2 (by omega)
  let u:=fun i=>gf (i/385) (i%385)
  have U (i):Trial (u i) := T _ _ (M i)
  refine IndexLE.of_conditions fK.1 {0} (fun _:ℕ=>KK (∑ i∈range 1925,gz i•u i)) (fun _ _=>fK.linear _ (fK.1.sum (fun i _=>U i) _)) (by simp) fun f hf z=>?_
  --> f : Space → ℝ;  hf : Trial f;  z : ∀ a ∈ {0}, KK (∑ i ∈ range 1925, gz i • u i) f = 0
  --> ⊢ 0 ≤ form₁ Vt f f - -(kap ^ 2 / 2) * ∫ (x : Space), f x ^ 2
  replace z:=z 0 (by simp)
  --> z : KK (∑ i ∈ range 1925, gz i • u i) f = 0
  rw [fK.sum_left (fun i _=>U i) hf] at z
  --> z : ∑ a ∈ range 1925, gz a * KK (u a) f = 0
  have a:=sum_le_sum fun a (ha:a∈range 5)=>one hk he (Xn a) (range 385) (gf a) (T a) (by
    --> a : ℕ;  ha : a ∈ range 5
    --> ⊢ ∑ q ∈ hydrogenShells 10, ww q ^ 2 + ∑ i ∈ range 385, ∑ j ∈ range 385, KK (gf a i) (gf a j) ^ 2 - 2 * ∑ i ∈ range 385, (VV (Xn a) (gf a i) (gf a i) - 1 / (11 * kap) * KK (gf a i) (gf a i)) ≤ eps ^ 2
    refine le_trans (le_of_eq ?_) (d a (by simpa using ha))
    --> ⊢ … = ∑ l ∈ range 10, ∑ k ∈ range (2 * l + 1), ∑ j ∈ range (10 - l), (1 / (kap * (↑j + ↑l + 1)) - 1 / (11 * kap)) ^ 2 + ∑ i ∈ range 385, ∑ j ∈ range 385, GG a a i j ^ 2 - 2 * ∑ i ∈ range 385, (gV i - 1 / (11 * kap) * GG a a i i)
    rw [sum_hydrogenShells]
    --> ⊢ ∑ l ∈ range 10, ∑ k ∈ range (2 * l + 1), ∑ j ∈ range (10 - l), ww (l, ↑k - ↑l, j) ^ 2 + … - … = …
    refine congrArg₂ _ (congrArg₂ _ rfl (sum_congr rfl fun i hi=>sum_congr rfl fun j hj=>by rw [e a a i j hi hj])) (congrArg _ (sum_congr rfl fun i hi=>by rw [v a i hi,e a a i i hi hi]))) hf
  --> a : ∑ i ∈ range 5, VV (Xn i) f f ≤ ∑ i ∈ range 5, ((1 / (11 * kap) + eps) * KK f f + ∑ i_1 ∈ range 385, KK (gf i i_1) f ^ 2)
  rw [sum_add_distrib,←sum_range_div_mod 5 385 fun a i=>KK (gf a i) f^2,sum_const,card_range,nsmul_eq_mul] at a
  --> a : ∑ i ∈ range 5, VV (Xn i) f f ≤ ↑5 * ((1 / (11 * kap) + eps) * KK f f) + ∑ p ∈ range (5 * 385), KK (gf (p / 385) (p % 385)) f ^ 2
  have P':psd 1925 fun i j=>(if i=j then tau else 0)-KK (u i) (u j)+gz i*gz j := psd_congr P fun i _ j _=>by simp only [u,e _ _ _ _ (M i) (M j)]
  change _≤_+∑ i∈range 1925,KK (u i) f^2 at a
  --> a : ∑ i ∈ range 5, VV (Xn i) f f ≤ ↑5 * ((1 / (11 * kap) + eps) * KK f f) + ∑ i ∈ range 1925, KK (u i) f ^ 2
  clear P
  generalize 1925=n at a z P'
  --> n : ℕ
  --> a : ∑ i ∈ range 5, VV (Xn i) f f ≤ ↑5 * ((1 / (11 * kap) + eps) * KK f f) + ∑ i ∈ range n, KK (u i) f ^ 2
  --> z : ∑ a ∈ range n, gz a * KK (u a) f = 0
  --> P' : psd n fun i j => (if i = j then tau else 0) - KK (u i) (u j) + gz i * gz j
  have b:0≤quad n _ _ := P' fun i=>KK (u i) f
  --> b : 0 ≤ quad n (fun i j => (if i = j then tau else 0) - KK (u i) (u j) + gz i * gz j) fun i => KK (u i) f
  rw [quad_add,quad_sub,quad_diagonal,quad_outer,z] at b
  --> b : 0 ≤ (∑ i ∈ range n, tau * KK (u i) f ^ 2 - quad n (fun i j => KK (u i) (u j)) fun i => KK (u i) f) + 0 * 0
  have c:=pK ((-1/tau)•(∑ i∈range n,KK (u i) f•u i)+f)
  --> c : 0 ≤ KK ((-1 / tau) • ∑ i ∈ range n, KK (u i) f • u i + f) ((-1 / tau) • ∑ i ∈ range n, KK (u i) f • u i + f)
  rw [fK.square_sum (fun i _=>U i) hf] at c
  --> c : 0 ≤ ((-1 / tau) ^ 2 * quad n (fun i j => KK (u i) (u j)) fun i => KK (u i) f) + 2 * (-1 / tau) * ∑ i ∈ range n, KK (u i) f * KK (u i) f + KK f f
  simp only [←sq,←mul_sum] at b c
  --> b : 0 ≤ (tau * ∑ i ∈ range n, KK (u i) f ^ 2 - quad n (fun i j => KK (u i) (u j)) fun i => KK (u i) f) + 0 ^ 2
  --> c : 0 ≤ … + 2 * (-1 / tau) * ∑ x ∈ range n, KK (u x) f ^ 2 + KK f f
  have k:∑ i∈range n,KK (u i) f^2≤tau*KK f f := by
    field_simp at c; /-> c : 0 * tau ^ 2 ≤ (quad n (fun i j => KK (u i) (u j)) fun i => KK (u i) f) + -(tau * 2 * ∑ x ∈ range n, KK (u x) f ^ 2) + tau ^ 2 * KK f f -/ nlinarith
  have w:∫ x,Vt x*(f x*f x)= -∑ a∈range 5,VV (Xn a) f f := by
    simp only [Vt,neg_mul,sum_mul,integral_neg,VV]; /-> ⊢ -∫ (a : Space), ∑ i ∈ range 5, 1 / ‖a - Xn i‖ * (f a * f a) = -∑ a ∈ range 5, ∫ (x : Space), 1 / ‖x - Xn a‖ * (f x * f x) -/ rw [integral_finsetSum _ fun _ _=>by fun_prop]
  rw [toK wVt hf,w]; unfold tau at k; push_cast at a k; /-> a : ∑ i ∈ range 5, VV (Xn i) f f ≤ 5 * ((1 / (11 * kap) + eps) * KK f f) + ∑ i ∈ range n, KK (u i) f ^ 2;  k : ∑ i ∈ range n, KK (u i) f ^ 2 ≤ (1 - 5 * (1 / (11 * kap) + eps)) * KK f f  ⊢ 0 ≤ (KK f f - kap ^ 2 / 2 * ∫ (x : Space), f x ^ 2) + -∑ a ∈ range 5, VV (Xn a) f f - … -/ linarith
end W
end
end

-- Module C
def C.Facts : Prop :=
  ((0 : ℝ) < Numerics.«nS») ∧
  (Numerics.«nL» < (-(((Numerics.«kap») ^ (2 : ℕ)) / (2 : ℝ)))) ∧
  (((Numerics.«nB» + (((((2 : ℝ) * Numerics.«EE») - Numerics.«nL») + (((Numerics.«kap») ^ (2 : ℕ)) / (2 : ℝ))) * Numerics.«nD»)) + (((Numerics.«EE» - Numerics.«nL») * (Numerics.«EE» + (((Numerics.«kap») ^ (2 : ℕ)) / (2 : ℝ)))) * Numerics.«nS»)) < (0 : ℝ)) ∧
  True
section
noncomputable section
namespace W
open QM Numerics Finset Real
lemma tri {f g:Space→ℝ} (a:MemLp f 2) (b:MemLp g 2): √(∫ x,(f x+g x)^2)≤√(∫ x,f x^2)+√(∫ x,g x^2) := by
  have p (f:Space→ℝ):0≤∫ x,f x^2 := integral_nonneg fun _=>sq_nonneg _
  have c:=le_sqrt_of_sq_le (cauchy_schwarz a b)
  --> c : ∫ (x : Space), f x * g x ≤ √((∫ (x : Space), f x ^ 2) * ∫ (x : Space), g x ^ 2)
  have i:Integrable fun x=>2*(f x*g x) := (a.integrable_mul b).const_mul 2
  rw [sqrt_mul (p f)] at c
  --> c : ∫ (x : Space), f x * g x ≤ √(∫ (x : Space), f x ^ 2) * √(∫ (x : Space), g x ^ 2)
  rw [sqrt_le_left (by positivity)]; simp only [add_sq,sq_sqrt (p _),mul_assoc]
  --> ⊢ ∫ (x : Space), f x ^ 2 + 2 * (f x * g x) + g x ^ 2 ≤ (∫ (x : Space), f x ^ 2) + 2 * (√(∫ (x : Space), f x ^ 2) * √(∫ (x : Space), g x ^ 2)) + ∫ (x : Space), g x ^ 2
  rw [integral_add (by exact a.integrable_sq.add i) b.integrable_sq,integral_add a.integrable_sq i,integral_const_mul]; /-> ⊢ ((∫ (a : Space), f a ^ 2) + 2 * ∫ (a : Space), f a * g a) + ∫ (a : Space), g a ^ 2 ≤ … -/ linarith
lemma isq {f g:Space→ℝ} (a:MemLp f 2) (b:MemLp g 2) (t:ℝ): ∫ x,(f x+t*g x)^2=(∫ x,f x^2)+2*t*(∫ x,f x*g x)+t^2*∫ x,g x^2 := by
  have i:Integrable fun x=>2*t*(f x*g x) := (a.integrable_mul b).const_mul _
  simp only [←integral_const_mul]
  --> ⊢ ∫ (x : Space), (f x + t * g x) ^ 2 = ((∫ (x : Space), f x ^ 2) + ∫ (a : Space), 2 * t * (f a * g a)) + ∫ (a : Space), t ^ 2 * g a ^ 2
  rw [←integral_add a.integrable_sq i,←integral_add (by exact a.integrable_sq.add i) (b.integrable_sq.const_mul _)]
  --> ⊢ ∫ (x : Space), (f x + t * g x) ^ 2 = ∫ (a : Space), f a ^ 2 + 2 * t * (f a * g a) + t ^ 2 * g a ^ 2
  congr 1; ext x; /-> x : Space  ⊢ (f x + t * g x) ^ 2 = f x ^ 2 + 2 * t * (f x * g x) + t ^ 2 * g x ^ 2 -/ ring
lemma core (H:Pos) (hG:G.Facts) (hC:C.Facts): (∀ f,Trial f→ nL*∫ x,f x^2≤form₁ Vt f f) ∧ form₁ Vt (fn 5) (fn 5)=nU*nS ∧ ∫ x,fn 5 x^2=nS := by
  obtain ⟨s0,lt,ne,_⟩:=hC
  --> s0 : 0 < nS;  lt : nL < -(kap ^ 2 / 2)
  --> ne : nB + (2 * EE - nL + kap ^ 2 / 2) * nD + (EE - nL) * (EE + kap ^ 2 / 2) * nS < 0;  right✝ : True
  have T:=tfn H
  --> T : ∀ (c : ℕ), Trial (fn c)
  have b0 (z):=bile H (w:=0) (z:=z) (.inl rfl)
  --> b0 : ∀ (z a c d : ℕ), bil 0 a z c d = ∫ (x : Space), wt 0 a z x * (fn c x * fn d x)
  have b1:=bile H (w:=1) (z:=0) (by simp [Go])
  --> b1 : ∀ (a c d : ℕ), bil 1 a 0 c d = ∫ (x : Space), wt 1 a 0 x * (fn c x * fn d x)
  have b2:=bile H (w:=2) (z:=0) (by simp [Go])
  --> b2 : ∀ (a c d : ℕ), bil 2 a 0 c d = ∫ (x : Space), wt 2 a 0 x * (fn c x * fn d x)
  have S:∫ x,fn 5 x^2=nS := by simp [nS,b0,wt,sq]
  have m (c):MemLp (fn c) 2 := Decays₂.memLp (by fun_prop)
  have m6:MemLp (fun x:Space=>x 2^2*fn 6 x) 2 := Decays₂.memLp (by fun_prop)
  have mv (a):MemLp (fun x=>1/‖x-Xn a‖*fn 5 x) 2 := Decays₂.memLp (by fun_prop)
  let R:=fun (n:ℕ) (x:Space)=>fn 8 x+1*(x 2^2*fn 6 x)+∑ a∈range n,(fn a x+(-1)*(1/‖x-Xn a‖*fn 5 x))
  have k (n):MemLp (R n) 2 ∧ √(∫ x,R n x^2)≤√nR+∑ a∈range n,√(nG a) := by
    induction n with
    | zero =>
      --> ⊢ MemLp (R 0) 2 volume ∧ √(∫ (x : Space), R 0 x ^ 2) ≤ √nR + ∑ a ∈ range 0, √(nG a)
      simp only [R,sum_range_zero,add_zero]
      --> ⊢ MemLp (fun x => fn 8 x + 1 * (x.ofLp 2 ^ 2 * fn 6 x)) 2 volume ∧ √(∫ (x : Space), (fn 8 x + 1 * (x.ofLp 2 ^ 2 * fn 6 x)) ^ 2) ≤ √nR
      refine ⟨(m 8).add (m6.const_mul 1),le_of_eq (congrArg _ ?_)⟩
      --> ⊢ ∫ (x : Space), (fn 8 x + 1 * (x.ofLp 2 ^ 2 * fn 6 x)) ^ 2 = nR
      rw [isq (m 8) m6]; simp only [nR,b0,wt,one_pow,one_mul,mul_one]
      --> ⊢ ((∫ (x : Space), fn 8 x ^ 2) + 2 * ∫ (x : Space), fn 8 x * (x.ofLp 2 ^ 2 * fn 6 x)) + ∫ (x : Space), (x.ofLp 2 ^ 2 * fn 6 x) ^ 2 = ((∫ (x : Space), (1 / ‖x - Xn 0‖) ^ 0 * x.ofLp 2 ^ 0 * (fn 8 x * fn 8 x)) + 2 * ∫ (x : Space), (1 / ‖x - Xn 0‖) ^ 0 * x.ofLp 2 ^ 2 * (fn 8 x * fn 6 x)) + ∫ (x : Space), (1 / ‖x - Xn 0‖) ^ 0 * x.ofLp 2 ^ 4 * (fn 6 x * fn 6 x)
      refine congrArg₂ _ (congrArg₂ _ ?_ (congrArg _ ?_)) ?_ <;> congr 1 <;> ext x <;> ring
    | succ n ih =>
      --> ih : MemLp (R n) 2 volume ∧ √(∫ (x : Space), R n x ^ 2) ≤ √nR + ∑ a ∈ range n, √(nG a)
      --> ⊢ MemLp (R (n + 1)) 2 volume ∧ √(∫ (x : Space), R (n + 1) x ^ 2) ≤ √nR + ∑ a ∈ range (n + 1), √(nG a)
      have e:R (n+1)=fun x=>R n x+(fn n x+(-1)*(1/‖x-Xn n‖*fn 5 x)) := by ext x; /-> x : Space  ⊢ R (n + 1) x = R n x + (fn n x + -1 * (1 / ‖x - Xn n‖ * fn 5 x)) -/ simp only [R,sum_range_succ,add_assoc]
      have q:MemLp (fun x=>fn n x+(-1)*(1/‖x-Xn n‖*fn 5 x)) 2 := (m n).add ((mv n).const_mul _)
      have g:∫ x,(fn n x+(-1)*(1/‖x-Xn n‖*fn 5 x))^2=nG n := by
        rw [isq (m n) (mv n)]; simp only [nG,b0,b1,b2,wt,neg_one_sq,one_mul,mul_neg,mul_one,neg_mul,←sub_eq_add_neg]
        --> ⊢ ((∫ (x : Space), fn n x ^ 2) - 2 * ∫ (x : Space), fn n x * (1 / ‖x - Xn n‖ * fn 5 x)) + ∫ (x : Space), (1 / ‖x - Xn n‖ * fn 5 x) ^ 2 = ((∫ (x : Space), (1 / ‖x - Xn 0‖) ^ 0 * x.ofLp 2 ^ 0 * (fn n x * fn n x)) - 2 * ∫ (x : Space), (1 / ‖x - Xn n‖) ^ 1 * x.ofLp 2 ^ 0 * (fn n x * fn 5 x)) + ∫ (x : Space), (1 / ‖x - Xn n‖) ^ 2 * x.ofLp 2 ^ 0 * (fn 5 x * fn 5 x)
        refine congrArg₂ _ (congrArg₂ _ ?_ (congrArg _ ?_)) ?_ <;> congr 1 <;> ext x <;> ring
      have t:=tri ih.1 q
      --> t : √(∫ (x : Space), (R n x + (fn n x + -1 * (1 / ‖x - Xn n‖ * fn 5 x))) ^ 2) ≤ √(∫ (x : Space), R n x ^ 2) + √(∫ (x : Space), (fn n x + -1 * (1 / ‖x - Xn n‖ * fn 5 x)) ^ 2)
      rw [g] at t; rw [e,sum_range_succ]
      --> t : … ≤ √(∫ (x : Space), R n x ^ 2) + √(nG n)
      --> ⊢ MemLp (fun x => R n x + (fn n x + -1 * (1 / ‖x - Xn n‖ * fn 5 x))) 2 volume ∧ √(∫ (x : Space), (fun x => R n x + (fn n x + -1 * (1 / ‖x - Xn n‖ * fn 5 x))) x ^ 2) ≤ √nR + (∑ x ∈ range n, √(nG x) + √(nG n))
      exact ⟨ih.1.add q,by linarith [ih.2]⟩
  obtain ⟨mR,B⟩:=k 5
  --> mR : MemLp (R 5) 2 volume;  B : √(∫ (x : Space), R 5 x ^ 2) ≤ √nR + ∑ a ∈ range 5, √(nG a)
  replace B:∫ x,R 5 x^2≤nB := (sqrt_le_iff.1 B).2
  have e (x):R 5 x=fn 7 x+x 2^2*fn 6 x+Vt x*fn 5 x := by
    simp only [R,fn8,sum_add_distrib,←mul_sum,←sum_mul,Vt]; /-> ⊢ fn 7 x - ∑ a ∈ range 5, fn a x + 1 * (x.ofLp 2 ^ 2 * fn 6 x) + (∑ a ∈ range 5, fn a x + -1 * ((∑ i ∈ range 5, 1 / ‖x - Xn i‖) * fn 5 x)) = fn 7 x + x.ofLp 2 ^ 2 * fn 6 x + (-∑ i ∈ range 5, 1 / ‖x - Xn i‖) * fn 5 x -/ ring
  have D:∫ x,R 5 x*fn 5 x=nD := by
    simp only [nD,nV,b0,b1,wt,pow_zero,pow_one,one_mul,mul_one,e,Vt,add_mul,neg_mul,sum_mul,mul_assoc]
    --> ⊢ ∫ (x : Space), fn 7 x * fn 5 x + x.ofLp 2 ^ 2 * (fn 6 x * fn 5 x) + -∑ x_1 ∈ range 5, 1 / ‖x - Xn x_1‖ * (fn 5 x * fn 5 x) = ((∫ (x : Space), fn 7 x * fn 5 x) + ∫ (x : Space), x.ofLp 2 ^ 2 * (fn 6 x * fn 5 x)) - ∑ a ∈ range 5, ∫ (x : Space), 1 / ‖x - Xn a‖ * (fn 5 x * fn 5 x)
    rw [integral_add (by fun_prop) (by fun_prop),integral_add (by fun_prop) (by fun_prop),integral_neg,integral_finsetSum _ fun _ _=>by fun_prop]; /-> ⊢ ((∫ (a : Space), fn 7 a * fn 5 a) + ∫ (a : Space), a.ofLp 2 ^ 2 * (fn 6 a * fn 5 a)) + -∑ i ∈ range 5, ∫ (a : Space), 1 / ‖a - Xn i‖ * (fn 5 a * fn 5 a) = … -/ rfl
  have se:Sends Trial (form₁ Vt) (fn 5) fun x=>R 5 x+EE*fn 5 x := by
    refine ⟨T 5,mR.add ((m 5).const_mul _),fun f hf=>green₁ [] wVt (T 5) hf (by have:=wVt; simp only [e]; fun_prop) (fun x _=>?_) fun x _=>by rw [e,fn7]; /-> f : Space → ℝ;  hf : Trial f;  x : Space;  x✝ : x ∉ []  ⊢ -lap (fn 5) x / 2 + Vt x * fn 5 x = -1 / 2 * lap (fn 5) x + -EE * fn 5 x + Vt x * fn 5 x + EE * fn 5 x -/ ring⟩
    --> f : Space → ℝ;  hf : Trial f;  x : Space;  x✝ : x ∉ []  ⊢ ContDiffAt ℝ 2 (fn 5) x
    exact ((ContDiff.sum fun b _=>sbk 5 b).of_le (by norm_cast)).contDiffAt
  have E:form₁ Vt (fn 5) (fn 5)=nD+EE*nS := by
    rw [se.eq _ (T 5)]; simp only [add_mul,mul_assoc,←sq]
    --> ⊢ ∫ (x : Space), R 5 x * fn 5 x + EE * fn 5 x ^ 2 = nD + EE * nS
    rw [integral_add (by exact mR.integrable_mul (m 5)) (by fun_prop),integral_const_mul,D,S]
  refine ⟨(isL2Form_form₁ wVt).temple (gap hG) se lt ?_,by rw [E,nU]; field_simp; ring,S⟩
  --> ⊢ (∫ (x : Space), (R 5 x + EE * fn 5 x) ^ 2) + nL * -(kap ^ 2 / 2) * ∫ (x : Space), fn 5 x ^ 2 < (nL + -(kap ^ 2 / 2)) * form₁ Vt (fn 5) (fn 5)
  rw [isq mR (m 5),D,S,E]; /-> ⊢ (∫ (x : Space), R 5 x ^ 2) + 2 * EE * nD + EE ^ 2 * nS + nL * -(kap ^ 2 / 2) * nS < (nL + -(kap ^ 2 / 2)) * (nD + EE * nS) -/ linarith
lemma i0 (f:Space→ℝ): ∫ x:Config 1,f (x 0)=∫ x,f x := (volume_preserving_funUnique (Fin 1) Space).integral_comp' f
lemma ene {f} (h:Trial f): (molecule 1 1 nuclei).energy (fun x=>f (x 0))=form₁ Vt f f+rep*∫ x,f x^2 := by
  have n:nuclei=nucleiOf 5 (fun _=>1) XX := by simp [nuclei,nucleiOf,List.range_succ,XX]
  --> n : nuclei = nucleiOf 5 (fun x => 1) XX
  have r:nuclearRepulsion nuclei=rep := by rw [n,nuclearRepulsion_nucleiOf]; /-> ⊢ ∑ a ∈ range 5, ∑ b ∈ range a, 1 * 1 / √(∑ k ∈ range 3, (XX a k - XX b k) ^ 2) = rep -/ simp [rep]
  have d (x v:Config 1):fderiv ℝ (fun x:Config 1=>f (x 0)) x v=fderiv ℝ f (x 0) (v 0) :=
    congrArg (· v) ((ContinuousLinearEquiv.funUnique (Fin 1) ℝ Space).comp_right_fderiv (f:=f) (x:=x))
  have:=wVt
  --> this : Weight Vt
  rw [form₁,←integral_const_mul,←integral_add (by fun_prop) (by fun_prop),←i0,Particles.energy]
  --> ⊢ ∫ (x : Fin 1 → Space), kinetic (molecule 1 1 nuclei).mass (fun x => f (x 0)) x + (molecule 1 1 nuclei).potential x * f (x 0) ^ 2 = ∫ (x : Config 1), ∑ k, pd (unit k) f (x 0) * pd (unit k) f (x 0) / 2 + Vt (x 0) * (f (x 0) * f (x 0)) + rep * f (x 0) ^ 2
  congr 1; ext x
  --> x : Fin 1 → Space
  --> ⊢ kinetic (molecule 1 1 nuclei).mass (fun x => f (x 0)) x + (molecule 1 1 nuclei).potential x * f (x 0) ^ 2 = ∑ k, pd (unit k) f (x 0) * pd (unit k) f (x 0) / 2 + Vt (x 0) * (f (x 0) * f (x 0)) + rep * f (x 0) ^ 2
  simp only [molecule,r]
  --> ⊢ kinetic (fun x => 1) (fun x => f (x 0)) x + (coulomb nuclei x + rep) * f (x 0) ^ 2 = …
  simp only [kinetic,coulomb,n,sum_nucleiOf,d]
  --> ⊢ ∑ x_1, ∑ x_2, (fderiv ℝ f (x 0)) (Pi.single x_1 (EuclideanSpace.single x_2 1) 0) ^ 2 / (2 * 1) + (∑ x_1, (∑ j < x_1, 1 / ‖x x_1 - x j‖ - ∑ x_2 ∈ range 5, 1 / ‖x x_1 - !₂[XX x_2 0, XX x_2 1, XX x_2 2]‖) + rep) * f (x 0) ^ 2 = …
  simp [Vt,Xn,pd,unit,sq,show Iio (0:Fin 1)=∅ from rfl]; ring
lemma fin (H:B.Facts) (hG:G.Facts) (hC:C.Facts) {a b:ℝ} (ha:a<nL+rep) (hb:nU+rep<b): Claim a ∧ ¬Claim b := by
  have P:Pos := fun b h=>H.1 b (by simpa using h)
  obtain ⟨l,u,s⟩:=core P hG hC
  --> l : ∀ (f : Space → ℝ), Trial f → nL * ∫ (x : Space), f x ^ 2 ≤ form₁ Vt f f
  --> u : form₁ Vt (fn 5) (fn 5) = nU * nS;  s : ∫ (x : Space), fn 5 x ^ 2 = nS
  have R:=regular_molecule 1 1 nuclei
  --> R : Regular (molecule 1 1 nuclei)
  constructor
  --> ⊢ Claim a
  · refine ha.le.trans (R.le_groundEnergy_iff.2 fun ψ h _=>?_)
    --> ψ : (Fin 1 → Space) → ℝ;  h : Test ψ;  x✝ : (molecule 1 1 nuclei).Allowed ψ
    --> ⊢ (nL + rep) * ∫ (x : Fin 1 → Space), ψ x ^ 2 ≤ (molecule 1 1 nuclei).energy ψ
    obtain ⟨f,t,rfl⟩:∃ f:Space→ℝ,Test f ∧ ψ=fun x=>f (x 0) := by
      let e:=ContinuousLinearEquiv.funUnique (Fin 1) ℝ Space
      exact ⟨ψ∘e.symm,⟨h.1.comp e.symm.contDiff,h.2.comp_homeomorph e.symm.toHomeomorph⟩,funext fun x=>congrArg ψ (e.symm_apply_apply x).symm⟩
    --> ⊢ (nL + rep) * ∫ (x : Fin 1 → Space), (fun x => f (x 0)) x ^ 2 ≤ (molecule 1 1 nuclei).energy fun x => f (x 0)
    rw [ene t.trial,i0 (f ·^2)]; /-> ⊢ (nL + rep) * ∫ (x : Space), f x ^ 2 ≤ form₁ Vt f f + rep * ∫ (x : Space), f x ^ 2 -/ linarith [l f t.trial]
  --> ⊢ ¬Claim b
  have t:=tfn P 5
  --> t : Trial (fn 5)
  have t':Trial fun x:Config 1=>∏ i,fn 5 (x i) := by fun_prop
  simp only [Fin.prod_univ_one] at t'
  --> t' : Trial fun x => fn 5 (x 0)
  refine not_le.2 (R.groundEnergy_lt ((smoothable_pauli 1).admits t' fun i j h=>(h (Subsingleton.elim _ _)).elim) ?_)
  --> ⊢ ((molecule 1 1 nuclei).energy fun x => fn 5 (x 0)) < b * ∫ (x : Config 1), fn 5 (x 0) ^ 2
  rw [ene t,i0 (fn 5 ·^2),u,s]; /-> ⊢ nU * nS + rep * nS < b * nS -/ nlinarith [hC.1]
end W
end
end

-- Module Main
def Main.Facts : Prop :=
  ((1.378956995747724807172112 : ℝ) < (Numerics.«nL» + Numerics.«rep»)) ∧
  ((Numerics.«nU» + Numerics.«rep») < (1.378956995747724807196324 : ℝ)) ∧
  True
theorem Facts.B (h : _root_.Facts) : B.Facts :=
  ⟨h.1, trivial⟩
theorem Facts.G (h : _root_.Facts) : G.Facts :=
  ⟨h.2.1, h.2.2.1, h.2.2.2.1, h.2.2.2.2.1, h.2.2.2.2.2.1, h.2.2.2.2.2.2.1, trivial⟩
theorem Facts.C (h : _root_.Facts) : C.Facts :=
  ⟨h.2.2.2.2.2.2.2.1, h.2.2.2.2.2.2.2.2.1, h.2.2.2.2.2.2.2.2.2.1, trivial⟩
theorem Facts.Main (h : _root_.Facts) : Main.Facts :=
  ⟨h.2.2.2.2.2.2.2.2.2.2.1, h.2.2.2.2.2.2.2.2.2.2.2.1, trivial⟩
section
theorem main : Facts → Claim (1.378956995747724807172112) ∧ ¬Claim (1.378956995747724807196324) :=
  fun h => W.fin h.B h.G h.C h.Main.1 h.Main.2.1
end
```
